# BeLi₂H₂⁺ near a given geometry: bounds proved in Lean

## Problem

I want rigorous lower and upper bounds on the minimum of the ground-state energy of BeLi₂H₂⁺ (11 electrons), in hartree, over all geometries in which every nucleus is within 0.15 bohr of its position in the Lean file below. The Hamiltonian is the nonrelativistic Coulomb one, with point nuclei clamped at each geometry, and the energy includes their repulsion.

## Result

The exact value is between -35.88085 and -30.50645. The bounds differ by 15% of the size of the lower one.

## The claim in Lean 4

```lean
import Mathlib

open MeasureTheory

abbrev Space := EuclideanSpace ℝ (Fin 3)

/-- `N` quantum particles: their masses, their potential energy, and a condition on their wave function. -/
structure Particles (N : ℕ) where
  mass : Fin N → ℝ
  potential : (Fin N → Space) → ℝ
  Allowed : ((Fin N → Space) → ℝ) → Prop

def Particles.IsState {N : ℕ} (S : Particles N) (ψ : (Fin N → Space) → ℝ) : Prop :=
  ContDiff ℝ (⊤ : ℕ∞) ψ ∧ HasCompactSupport ψ ∧ S.Allowed ψ ∧ ∫ x, ψ x ^ 2 = 1

noncomputable def kinetic {N : ℕ} (mass : Fin N → ℝ) (ψ : (Fin N → Space) → ℝ)
    (x : Fin N → Space) : ℝ :=
  ∑ i, ∑ k, fderiv ℝ ψ x (Pi.single i (EuclideanSpace.single k 1)) ^ 2 / (2 * mass i)

noncomputable def Particles.energy {N : ℕ} (S : Particles N) (ψ : (Fin N → Space) → ℝ) : ℝ :=
  ∫ x, (kinetic S.mass ψ x + S.potential x * ψ x ^ 2)

noncomputable def Particles.groundEnergy {N : ℕ} (S : Particles N) : ℝ :=
  sInf (S.energy '' {ψ | S.IsState ψ})

/-- The Pauli principle for electrons, of which the first `up` have spin up and the rest spin down. -/
def Pauli {N : ℕ} (up : ℕ) (ψ : (Fin N → Space) → ℝ) : Prop :=
  ∀ i j : Fin N, i ≠ j → (i.val < up ↔ j.val < up) → ∀ x, ψ (x ∘ Equiv.swap i j) = -ψ x

/-- The Coulomb energy of electrons at `x`, among nuclei given as (charge, position). -/
noncomputable def coulomb {N : ℕ} (nuclei : List (ℝ × Space)) (x : Fin N → Space) : ℝ :=
  ∑ i, ((∑ j ∈ Finset.Iio i, 1 / ‖x i - x j‖) - (nuclei.map fun n => n.1 / ‖x i - n.2‖).sum)

/-- The Coulomb repulsion of the nuclei, with each pair counted once. -/
noncomputable def nuclearRepulsion : List (ℝ × Space) → ℝ
  | [] => 0
  | n :: rest => (rest.map fun m => n.1 * m.1 / ‖n.2 - m.2‖).sum + nuclearRepulsion rest

/-- `N` electrons, `up` of them with spin up, among fixed nuclei. -/
noncomputable def molecule (N up : ℕ) (nuclei : List (ℝ × Space)) : Particles N where
  mass _ := 1
  potential x := coulomb nuclei x + nuclearRepulsion nuclei
  Allowed := Pauli up

/-- The same particles, with a further condition on their wave function. -/
def Particles.restrict {N : ℕ} (S : Particles N) (P : ((Fin N → Space) → ℝ) → Prop) : Particles N :=
  { S with Allowed := fun ψ => S.Allowed ψ ∧ P ψ }

/-- The same particles, with `V` added to their potential energy. -/
def Particles.perturb {N : ℕ} (S : Particles N) (V : (Fin N → Space) → ℝ) : Particles N :=
  { S with potential := fun x => S.potential x + V x }

/-- The energy levels, by the min-max principle. They are counted from 0, with multiplicity. -/
noncomputable def Particles.level {N : ℕ} (S : Particles N) (k : ℕ) : ℝ :=
  sInf {E | ∃ ψ : Fin (k + 1) → (Fin N → Space) → ℝ, ∀ c : Fin (k + 1) → ℝ, ∑ a, c a ^ 2 = 1 →
    S.IsState (∑ a, c a • ψ a) ∧ S.energy (∑ a, c a • ψ a) ≤ E}

noncomputable def mean {N : ℕ} (f ψ : (Fin N → Space) → ℝ) : ℝ :=
  ∫ x, f x * ψ x ^ 2

/-- The value of `A` in the ground state, or its least value if there are several: the lower limit of
`A ψ` as the energy of `ψ` tends to the lowest. -/
noncomputable def Particles.groundValue {N : ℕ} (S : Particles N) (A : ((Fin N → Space) → ℝ) → ℝ) : ℝ :=
  sSup {a | ∃ ε > 0, ∀ ψ, S.IsState ψ → S.energy ψ ≤ S.groundEnergy + ε → a ≤ A ψ}

/-- The ground-state energy with nuclei of the given charges at `R`. -/
noncomputable def surface (N up : ℕ) {M : ℕ} (charges : Fin M → ℝ) (R : Fin M → Space) : ℝ :=
  (molecule N up (List.ofFn fun a => (charges a, R a))).groundEnergy

noncomputable def energyAt : (Fin 5 → Space) → ℝ :=
  surface 11 6 ![4, 3, 3, 1, 1]

noncomputable def sites : Fin 5 → Space :=
  ![!₂[0, 0, 0.542], !₂[0, 4.444, -0.899], !₂[0, -4.444, -0.899],
    !₂[0, -2.363, 1.612], !₂[0, 2.363, 1.612]]

noncomputable def quantity : ℝ :=
  sInf (energyAt '' {R | ∀ a, ‖R a - sites a‖ ≤ 0.15})

def Claim (bound : ℝ) : Prop :=
  bound ≤ quantity
```

## Numerical facts

These assertions were checked in ball arithmetic. The proof assumes them, as the proposition `Facts` about exact real numbers, with their definitions in the namespace `Numerics`. A body of `...` stands for an array in the certificate.

```python
# Left out here: 62 repetitive lines, which define qm_gauss_derivative, qm_gauss_coefficient, qm_boys_down, qm_hermite_coulomb, qm_expansion, qm_product, qm_overlap, qm_slopes, qm_triple.

def ue(p: Nat) -> Real: ...
def uA(p: Nat, k: Nat) -> Real: ...
def uR(p: Nat, k: Nat) -> Real: ...
def uC(s: Nat, i: Nat, p: Nat) -> Real: ...
def uZ(a: Nat) -> Real:
    return real(4) if a == 0 else real(3) if a < 3 else real(1)
def site(a: Nat, k: Nat) -> Real:
    return 0 if k == 0 else (0 if a == 0 else 4.444 if a == 1 else -4.444 if a == 2 else -2.363 if a == 3 else 2.363) if k == 1 else (0.542 if a == 0 else -0.899 if a < 3 else 1.612)
@table(65,65)
def uS(p: Nat, q: Nat) -> Real:
    return prod(qm_overlap(ue(p),uA(p,k),0,ue(q),uA(q,k),0) for k in range(3))
@table(65,65)
def uK(p: Nat, q: Nat) -> Real:
    return prod(qm_product(ue(p),uA(p,k),0,ue(q),uA(q,k),0,0) for k in range(3))
@table(65,65,3)
def uP(p: Nat, q: Nat, k: Nat) -> Real:
    return (ue(p)*uA(p,k)+ue(q)*uA(q,k))/(ue(p)+ue(q))
def uT(p: Nat, q: Nat) -> Real:
    return sum(prod(qm_slopes(ue(p),uA(p,j),0,ue(q),uA(q,j),0) if j == k else qm_overlap(ue(p),uA(p,j),0,ue(q),uA(q,j),0) for j in range(3)) for k in range(3))
def uV(p: Nat, q: Nat, a: Nat) -> Real:
    return 2*pi/(ue(p)+ue(q))*(uK(p,q)*qm_hermite_coulomb(ue(p)+ue(q),0,0,0,uP(p,q,0)-uR(a,0),uP(p,q,1)-uR(a,1),uP(p,q,2)-uR(a,2)))
def uG(p: Nat, q: Nat, r: Nat, s: Nat) -> Real:
    a = ue(p)+ue(q)
    b = ue(r)+ue(s)
    return 2*pi**2*sqrt(pi/(a+b))/(a*b)*(uK(p,q)*(uK(r,s)*qm_hermite_coulomb(a*b/(a+b),0,0,0,uP(p,q,0)-uP(r,s,0),uP(p,q,1)-uP(r,s,1),uP(p,q,2)-uP(r,s,2))))
@table(2,6,6)
def uW(s: Nat, i: Nat, j: Nat) -> Real:
    return sum(uC(s,j,p)*sum(uS(p,q)*uC(s,i,q) for q in range(65)) for p in range(65))-sum(uW(s,k,j)*uW(s,k,i)/uW(s,k,k) for k in range(i))
def uU(s: Nat, i: Nat, p: Nat) -> Real:
    return (uC(s,i,p)-sum(uW(s,k,i)/sqrt(uW(s,k,k))*uU(s,k,p) for k in range(i)))/sqrt(uW(s,i,i))
@table(2,65,65)
def uD(s: Nat, p: Nat, q: Nat) -> Real:
    return sum(uU(s,i,p)*uU(s,i,q) for i in range(6-s))
assert all(0 < ue(p) for p in range(65))
assert all(0 < uW(s,i,i) for s in range(2) for i in range(6-s))
assert all(sqrt(sum((uR(a,k)-site(a,k))**2 for k in range(3))) <= 0.15 for a in range(5))
uE = sum(uZ(a)*uZ(b)/sqrt(sum((uR(a,k)-uR(b,k))**2 for k in range(3))) for a in range(5) for b in range(a)) + sum((uD(0,p,q)+uD(1,p,q))*(uT(p,q)/2-sum(uZ(a)*uV(p,q,a) for a in range(5))) for p in range(65) for q in range(65)) + sum(((uD(0,p,q)+uD(1,p,q))*(uD(0,r,s)+uD(1,r,s))-uD(0,p,s)*uD(0,q,r)-uD(1,p,s)*uD(1,q,r))*uG(p,q,r,s) for p in range(65) for q in range(65) for r in range(65) for s in range(65))/2

def gc(m: Nat, i: Nat) -> Real: ...
def ga(m: Nat, i: Nat) -> Real: ...
def kap(t: Nat, i: Nat) -> Real: ...
def BB(t: Nat, i: Nat) -> Real: ...
def lam(t: Nat, b: Nat) -> Real: ...
def ZZ(t: Nat) -> Real:
    return real(4) if t == 0 else real(3) if t == 1 else real(1)
def ty(a: Nat) -> Nat:
    return (a+1)//2
def MM(t: Nat) -> Nat:
    return 9216 if t == 0 else 11264 if t == 1 else 6144
def gterm(m: Nat, d: Nat, i: Nat, z: Real) -> Real:
    return gc(m,i)*(-ga(m,i))**d*exp(-ga(m,i)*z)
def glo(m: Nat, d: Nat, x: Real, y: Real) -> Real:
    return sum(min(gterm(m,d,i,x),gterm(m,d,i,y)) for i in range(20))
def ghi(m: Nat, d: Nat, x: Real, y: Real) -> Real:
    return sum(max(gterm(m,d,i,x),gterm(m,d,i,y)) for i in range(20))
def th(t: Nat, z: Real) -> Real:
    return exp(-(kap(t,0)**2+kap(t,1)**2*z+kap(t,2)**2*z**2+kap(t,3)**2*z**3))
def kd(t: Nat, z: Real) -> Real:
    return kap(t,1)**2+2*kap(t,2)**2*z+3*kap(t,3)**2*z**2
def sco(v: Real, r: Real) -> Real:
    m = 1/sqrt(v)
    return 2*m/sqrt(pi)*boys(0,m**2*r**2)
def ml(a: Real, b: Real, c: Real, d: Real) -> Real:
    return min(min(a*c,a*d),min(b*c,b*d))
def mh(a: Real, b: Real, c: Real, d: Real) -> Real:
    return max(max(a*c,a*d),max(b*c,b*d))
@table(5,5)
def RR(a: Nat, b: Nat) -> Real:
    return 0 if a == b else sqrt(sum((site(a,k)-site(b,k))**2 for k in range(3)))

def qq(t: Nat, i: Nat) -> Real: ...
def lev() -> Real: ...
def NN() -> Nat: ...
def J0() -> Nat: ...
def NJ() -> Nat: ...
def job(q: Nat, a: Nat) -> Nat: ...
def nn() -> Nat: ...
def code(n: Nat) -> Nat: ...
def dic(n: Nat, a: Nat) -> Real: ...
def WW(k: Nat) -> Real:
    return 0.75*1.1**k
def VV(k: Nat) -> Real:
    return 0.025*real(2)**k
@table(262145,16,10)
def SC(j: Nat, k: Nat, i: Nat) -> Real:
    return sco(WW(k)+VV(i),j/4096)
def leaf(t: Nat, c: Nat, j: Nat) -> Real:
    x = (j/4096)**2
    y = ((j+1)/4096)**2
    s = glo(t,0,x,y)
    S = ghi(t,0,x,y)
    u = th(t,y)*kd(t,x)
    U = th(t,x)*kd(t,y)
    return j/4096 if c == 0 else -((j+1)/4096) if c == 1 else th(t,y) if c == 2 else -th(t,x) if c == 3 else u if c == 4 else -U if c == 5 else s if c == 6 else -S if c == 7 else 1.5*s+ml(x,y,glo(t,1,x,y),ghi(t,1,x,y))-mh(ml(s,S,s,S),mh(s,S,s,S),x,y)/2 if c == 8 else ml(ml(u,U,s,S),mh(u,U,s,S),x,y)-(abs(BB(t,j)) if j < MM(t) else ZZ(t)/(j/4096))
@table(262144,3)
def L9(j: Nat, t: Nat) -> Real:
    return leaf(t,9,j)
@table(262144,3,26)
def LF(j: Nat, t: Nat, c: Nat) -> Real:
    return leaf(t,c,j) if c < 10 else sum(min(qq(t,i)*SC(j+1,c-10,i),qq(t,i)*SC(j,c-10,i)) for i in range(10))+L9(j,t)
@table(524287,3,26)
def LL(j: Nat, t: Nat, c: Nat) -> Real:
    return min(LL(2*(j-NN()),t,c),LL(2*(j-NN())+1,t,c)) if NN() <= j and j+1 < 2*NN() else LF(j,t,c)
def sel(a: Nat, i: Nat, j: Nat, k: Nat, l: Nat, m: Nat) -> Nat:
    return i if a == 0 else j if a == 1 else k if a == 2 else l if a == 3 else m
def crs(a: Nat, b: Nat, i: Nat, j: Nat, e: Real, E: Real) -> Real:
    def A(c: Nat) -> Real:
        return LL(i,ty(a),c)
    def B(c: Nat) -> Real:
        return LL(j,ty(b),c)
    s = ml(A(6),-A(7),B(6),-B(7))
    S = mh(A(6),-A(7),B(6),-B(7))
    return ml(ml(A(4),-A(5),B(6),-B(7))+ml(B(4),-B(5),A(6),-A(7))-mh(e,E,s,S),mh(A(4),-A(5),B(6),-B(7))+mh(B(4),-B(5),A(6),-A(7))-ml(e,E,s,S),max(-(A(1)*B(1)),(max(0,A(0))**2+max(0,B(0))**2-(RR(a,b)+0.3)**2)/2),min(A(1)*B(1),(A(1)**2+B(1)**2-max(0,RR(a,b)-0.3)**2)/2))
def valu(w: Nat, i: Nat, j: Nat, k: Nat, l: Nat, m: Nat) -> Real:
    def A(a: Nat, c: Nat) -> Real:
        return LL(sel(a,i,j,k,l,m),ty(a),c)
    e = 1-sum(-A(a,3) for a in range(5))
    E = 1-sum(A(a,2) for a in range(5))
    D = sum(A(a,8) for a in range(5))
    return min(e,sum(A(a,w+10) for a in range(5))+min(D*e,D*E)+sum(crs(a,b,sel(a,i,j,k,l,m),sel(b,i,j,k,l,m),e,E) for a in range(5) for b in range(a))-1/sqrt(2*pi*WW(w))-lev())
def infe(w: Nat, i: Nat, j: Nat, k: Nat, l: Nat, m: Nat) -> Real:
    s = sum(dic(w,a) for a in range(5))
    return sum(dic(w,a)*dic(w,b)*RR(a,b)**2 for a in range(5) for b in range(a))-sum(max(s*dic(w,a)*max(0,LL(sel(a,i,j,k,l,m),ty(a),0)-0.15)**2,s*dic(w,a)*(-LL(sel(a,i,j,k,l,m),ty(a),1)+0.15)**2) for a in range(5))
@table(nn())
def kid(n: Nat) -> Nat:
    return 1 if n == 0 else kid(n-1)+(2 if code(n-1) < 5 else 0)
def spl(c: Nat, a: Nat, j: Nat, s: Nat) -> Nat:
    return 2*(j-NN())+s if a == c and NN() <= j else j
def mat(q: Nat, i: Nat, j: Nat, k: Nat, l: Nat, m: Nat) -> Real:
    return real(1) if q < NJ() and i == job(q,0) and j == job(q,1) and k == job(q,2) and l == job(q,3) and m == job(q,4) else 0
def chk(f: Nat, n: Nat, i: Nat, j: Nat, k: Nat, l: Nat, m: Nat) -> Real:
    return 0 if f == 0 else mat(n-J0(),i,j,k,l,m) if 100 < f and J0() <= n else min(chk(f-1,kid(n),spl(code(n),0,i,0),spl(code(n),1,j,0),spl(code(n),2,k,0),spl(code(n),3,l,0),spl(code(n),4,m,0)),chk(f-1,kid(n)+1,spl(code(n),0,i,1),spl(code(n),1,j,1),spl(code(n),2,k,1),spl(code(n),3,l,1),spl(code(n),4,m,1))) if code(n) < 5 else valu(code(n)-5,i,j,k,l,m) if code(n) < 21 else infe(code(n)-21,i,j,k,l,m)
assert 0 < chk(200,0,524286,524286,524286,524286,524286)
assert all(0.01 <= ga(t,i) for t in range(3) for i in range(20))
assert all(sum(abs(gterm(t,d,i,2916))*2916 for i in range(20)) <= 0.00001 for t in range(3) for d in range(2))
assert all(th(t,2916) <= 0.1 for t in range(3))
assert sum(sum(abs(qq(ty(a),i)) for i in range(10))+ZZ(ty(a)) for a in range(5))/54+0.02+1/sqrt(2*pi*WW(200))+lev() <= 0
assert all(RR(a,b) <= 9 for a in range(5) for b in range(5))
assert NN() == 262144
assert all(0 < chk(100,J0()+q,job(q,0),job(q,1),job(q,2),job(q,3),job(q,4)) for q in range(NJ()))

def ric(t: Nat, l: Nat, k: Nat, i: Nat) -> Real: ...
@table(90112)
def tau(i: Nat) -> Real:
    return 0.004 if i < 200 else 0.00005
def cut(t: Nat, b: Nat) -> Nat:
    return 8*MM(t) if b == 1 else 71400 if t < 2 else 0
@table(3,2,90112)
def GG(t: Nat, b: Nat, i: Nat) -> Real:
    return max(0,glo(3+3*b+t,0,(i/32768)**2,((real(i)+1)/32768)**2))*(i/32768)**2/sqrt(1/(4*pi))
def GC(t: Nat, l: Nat, b: Nat, i: Nat) -> Real:
    return (1-real(l))*(GG(t,b,i) if i < cut(t,b) else 0)
def Phi(t: Nat, l: Nat, i: Nat, x: Real, y: Real, z: Real) -> Real:
    return (-ZZ(t)/32768**2 if i == 1 else ric(t,l,0,i))*x*x+ric(t,l,1,i)*x*y+ric(t,l,2,i)*x*z+ric(t,l,3,i)*y*y+ric(t,l,4,i)*y*z+ric(t,l,5,i)*z*z
@table(3,90112)
def thl(t: Nat, i: Nat) -> Real:
    return th(t,((real(i)+1)/32768)**2)
def cp(t: Nat, i: Nat) -> Real:
    return thl(t,i)*(i/32768)**2/2
def cq(t: Nat, l: Nat, i: Nat) -> Real:
    return thl(t,i)*(real(l)*(real(l)+1))/2+abs(BB(t,i//8))*(i/32768)**2-ZZ(t)*((real(i)+1)/32768)
def QF(t: Nat, l: Nat, i: Nat, x: Real, y: Real, z: Real, d: Real, e: Real, f: Real) -> Real:
    return cp(t,i)*32768*((1-2*tau(i))*d*d+tau(i)*e*e+tau(i)*f*f)+cq(t,l,i)*(x-f)*(x-f)/32768+Phi(t,l,i,x-d,y-GC(t,l,0,i)*(x-e)/32768,z-GC(t,l,1,i)*(x-e)/32768)-Phi(t,l,i+1,x,y,z)
def ee(a: Nat, b: Nat, s: Real, k: Nat) -> Real:
    return (real(1) if a == k else 0)+(s if b == k else 0)
def QE(t: Nat, l: Nat, i: Nat, a: Nat, b: Nat, s: Real) -> Real:
    return QF(t,l,i,ee(a,b,s,0),ee(a,b,s,1),ee(a,b,s,2),ee(a,b,s,3),ee(a,b,s,4),ee(a,b,s,5))
def PE(t: Nat, l: Nat, a: Nat, b: Nat, s: Real) -> Real:
    return Phi(t,l,8*MM(t),ee(a,b,s,0),ee(a,b,s,1),ee(a,b,s,2))+abs(lam(t,0))*ee(a,b,s,1)**2+abs(lam(t,1))*ee(a,b,s,2)**2
assert all(i == 0 or psd(6, lambda a, b: QE(t,l,i,a,b,1)-QE(t,l,i,a,b,-1) if a < b else 2*QE(t,l,i,a,b,0) if a == b else 0) for t in range(3) for l in range(2) for i in range(8*MM(t)))
assert all(psd(3, lambda a, b: PE(t,l,a,b,1)-PE(t,l,a,b,-1)) for t in range(3) for l in range(2))
assert all(0.01 <= thl(t,0) for t in range(3))

def pc(a: Nat, b: Nat) -> Real: ...
def gn(m: Nat) -> Real:
    return sum(gc(m,i)*gc(m,j)*sqrt(pi/(ga(m,i)+ga(m,j)))**3 for i in range(20) for j in range(20))
def g2(p: Real, q: Real, b: Real) -> Real:
    return sqrt(pi/(q+b))**3*sqrt(pi/(p+q*b/(q+b)))**3
def gk(m: Nat) -> Real:
    return sum(gc(9,n)*(gc(m,i)*gc(m,j))*(gc(m,k)*gc(m,l))*g2(ga(m,i)+ga(m,j),ga(m,k)+ga(m,l),ga(9,n)) for n in range(20) for i in range(20) for j in range(20) for k in range(20) for l in range(20))
def JJ(a: Nat, b: Nat, x: Real, y: Real) -> Real:
    return sum(max(qq(ty(a),i)*qq(ty(b),j)*sco(VV(i)+VV(j),y),qq(ty(a),i)*qq(ty(b),j)*sco(VV(i)+VV(j),x)) for i in range(10) for j in range(10))
assert all(0 < ga(m,i) for m in range(9) for i in range(20))
assert all(0 < ga(3+t,k)+ga(3+t,l)+ga(9,n) and 0 < ga(3+t,i)+ga(3+t,j)+(ga(3+t,k)+ga(3+t,l))*ga(9,n)/(ga(3+t,k)+ga(3+t,l)+ga(9,n)) for t in range(3) for n in range(20) for i in range(20) for j in range(20) for k in range(20) for l in range(20))
assert all(gn(3+t) <= 1 and abs(lam(t,0))*gk(3+t) <= 1 for t in range(3))
assert all(0 < glo(9,0,(i/16384)**2,((real(i)+1)/16384)**2) and 1 <= glo(9,0,(i/16384)**2,((real(i)+1)/16384)**2)*((1-erf(1/sqrt(1.5)*((real(i)+1)/16384)))/((real(i)+1)/16384)) for i in range(71500))
assert all(ga(9,0) <= ga(9,i+1) for i in range(19))
assert 0 <= sum(min(0,gterm(9,0,i+1,19)) for i in range(19))+gterm(9,0,0,19)
assert all(a == b or 4.66 <= RR(a,b) for a in range(3) for b in range(3))
assert all(1 < RR(a,b) and all(pc(a,b) <= ZZ(ty(a))*ZZ(ty(b))/(RR(a,b)-0.3+(real(i)+1)/4000)-JJ(a,b,RR(a,b)-0.3+i/4000,RR(a,b)-0.3+(real(i)+1)/4000) for i in range(2401)) for a in range(5) for b in range(a))
low = 11*lev()-sum(abs(lam(ty(a),0))+2*abs(lam(ty(a),1))*gn(6+ty(a)) for a in range(5))+(sum(pc(a,b) for a in range(5) for b in range(a))-sum(JJ(a,a,0,0) for a in range(5))/2)

assert -35.88085 <= show(low)
assert show(uE) < -30.50645
```

The certificate's arrays, by value or by size: ue: 65; uA: 65 × 3; uR: 5 × 3; uC: 2 × 6 × 65; gc: 10 × 20; ga: 10 × 20; kap: 3 × 4; BB: 3 × 11264; lam = [[1.4969052891079384, 3.590527757840218], [0.9097618281460257, 1.571402126090057], [0.0, 0.005069968413450342]]; ric: 3 × 2 × 6 × 90113; qq: 3 × 10; pc: 5 × 5; dic: 14890 × 5; lev = -0.808; NN = 262144; job: 944 × 5; J0 = 3175; NJ = 944; nn = 13314651; code: 13314651.

The calls to `show` printed:

```text
[-35.87208343642892366397050 +/- 3.04e-24]
[-30.50645853266650118850925 +/- 4.35e-24]
```

## Proof

Comments that start with `-->` or `/->` are Lean's own output: what is new in the first goal and its hypotheses before the next tactic, apart from very long entries. In them, … is a subterm that hasn't changed since that goal or hypothesis was last shown.

```lean
-- Left out here: 1225 repetitive declarations (Config, unit, unitOf, …, vec_ap).
section
noncomputable section
namespace My
open QM Numerics Finset
lemma vec_d (f g) : ‖vec f - vec g‖ = √(∑ k ∈ range 3, (f k-g k)^2) := by
  simp [EuclideanSpace.norm_eq, vec_ap, sum_range]
lemma sites_eq (a : Fin 5) : sites a = vec (site a) := by
  fin_cases a <;> simp [sites, vec, site]
def bas (p : ℕ) := gto (ue p) (vec (uA p)) 0
lemma hsum (p q F) : hermiteSum (ue p) (vec (uA p)) 0 (ue q) (vec (uA q)) 0 F = uK p q * F ![0,0,0] := by
  simp [hermiteSum, uK, prod_range_succ, vec_ap, mul_assoc]
lemma upper (h : Up.Facts) : ∃ R, (∀ a, ‖R a - sites a‖ ≤ 0.15) ∧ energyAt R ≤ uE := by
  obtain ⟨h1,h2,h3,-⟩ := h
  --> h1 : ∀ p < 65, 0 < ue p;  h2 : ∀ s < 2, ∀ i < 6 - s, 0 < uW s i i
  --> h3 : ∀ a < 5, √(∑ k ∈ range 3, (uR a k - site a k) ^ 2) ≤ 0.15
  refine ⟨fun a => vec (uR a), fun a => by rw [sites_eq, vec_d]; exact h3 a a.2, ?_⟩
  --> ⊢ (energyAt fun a => vec (uR ↑a)) ≤ uE
  change (molecule 11 6 (nucleiOf 5 uZ uR)).groundEnergy ≤ _
  --> ⊢ (molecule 11 6 (nucleiOf 5 uZ uR)).groundEnergy ≤ uE
  have hb : ∀ p < 65, Trial (bas p) := fun p hp => by have := h1 p hp; unfold bas; /-> p : ℕ;  hp : p < 65;  this : 0 < ue p  ⊢ Trial (gto (ue p) (vec (uA p)) 0) -/ fun_prop (disch := assumption)
  have pp {p q} (hp : p < 65) (hq : q < 65) := add_pos (h1 p hp) (h1 q hq)
  --> pp : ∀ {p q : ℕ}, p < 65 → q < 65 → 0 < ue p + ue q
  have ho (s) (hs : s < 2) : Orbitals (6-s) (combine 65 bas (uU s)) :=
    orbitals_of_gramSchmidt hb uS (uC s) (uW s) (fun p hp q hq => by
      --> s : ℕ;  hs : s < 2;  p : ℕ;  hp : p < 65;  q : ℕ;  hq : q < 65
      --> ⊢ ∫ (y : Space), bas p y * bas q y = uS p q
      simp only [bas, gto_overlap (pp hp hq), uS, prod_range, vec_ap, Pi.zero_apply])
      (fun j _ i _ => by rw [uW]) (fun i p => by rw [uU]) (h2 s hs)
  have a : Orbitals 6 _ := ho 0 (by omega)
  --> a : Orbitals 6 (combine 65 bas (uU 0))
  have b : Orbitals 5 _ := ho 1 (by omega)
  --> b : Orbitals 5 (combine 65 bas (uU 1))
  obtain ⟨t,P,n⟩ := occupy_spec (N := 11) a b rfl
  --> t : Trial (occupy 11 6 (combine 65 bas (uU 0)) (combine 65 bas (uU 1)))
  --> P : Pauli 6 (occupy 11 6 (combine 65 bas (uU 0)) (combine 65 bas (uU 1)))
  --> n : ∫ (x : Config 11), occupy 11 6 (combine 65 bas (uU 0)) (combine 65 bas (uU 1)) x ^ 2 = 1
  refine (regular_molecule _ _ _).groundEnergy_le ((smoothable_pauli 6).admits t P) (by rw [n]; norm_num) ?_
  --> ⊢ (molecule 11 6 (nucleiOf 5 uZ uR)).energy (occupy 11 6 (combine 65 bas (uU 0)) (combine 65 bas (uU 1))) ≤ uE * ∫ (x : Config 11), occupy 11 6 (combine 65 bas (uU 0)) (combine 65 bas (uU 1)) x ^ 2
  rw [n, mul_one, ← form_self, (elements_molecule 11 6 _).density hb (P := uD 0) (Q := uD 1) a b rfl (fun _ _ => rfl) (fun _ _ => rfl), nuclearRepulsion_nucleiOf, uE]
  refine le_of_eq (congrArg₂ _ (congrArg _ ?_) (congrArg (· / (2:ℝ)) ?_))
  --> ⊢ ∑ p ∈ range 65, ∑ q ∈ range 65, (uD 0 p q + uD 1 p q) * form₁ (fun y => -(List.map (fun n => n.1 / ‖y - n.2‖) (nucleiOf 5 uZ uR)).sum) (bas p) (bas q) = ∑ p ∈ range 65, ∑ q ∈ range 65, (uD 0 p q + uD 1 p q) * (uT p q / 2 - ∑ a ∈ range 5, uZ a * uV p q a)
  · refine sum_congr rfl fun p hp => sum_congr rfl fun q hq => congrArg _ ?_
    --> p : ℕ;  hp : p ∈ range 65;  q : ℕ;  hq : q ∈ range 65
    --> ⊢ … = uT p q / 2 - ∑ a ∈ range 5, uZ a * uV p q a
    rw [mem_range] at hp hq
    --> hp : p < 65;  hq : q < 65
    have tp := hb p hp
    --> tp : Trial (bas p)
    have tq := hb q hq
    --> tq : Trial (bas q)
    have v (a) : uV p q a = ∫ x, 1/‖x-vec (uR a)‖ * (bas p x * bas q x) := by
      rw [bas, bas, gto_coulomb (pp hp hq), hsum, hermiteCoulomb_eq]; /-> ⊢ uV p q a = 2 * Real.pi / (ue p + ue q) * (uK p q * qm_hermite_coulomb (ue p + ue q) (![0, 0, 0] 0) (![0, 0, 0] 1) (![0, 0, 0] 2) ((productCentre (ue p) (vec (uA p)) (ue q) (vec (uA q)) - vec (uR a)).ofLp 0) ((productCentre (ue p) (vec (uA p)) (ue q) (vec (uA q)) - vec (uR a)).ofLp 1) ((productCentre (ue p) (vec (uA p)) (ue q) (vec (uA q)) - vec (uR a)).ofLp 2)) -/ rfl
    have k : uT p q = ∑ k, ∫ x, pd (unit k) (bas p) x * pd (unit k) (bas q) x := by
      simp only [bas, gto_slopes (pp hp hq), uT, sum_range, prod_range, vec_ap, Pi.zero_apply, Fin.val_inj]
    simp only [sum_nucleiOf, v, k, form₁, sum_div, ← integral_div, ← integral_const_mul]
    --> ⊢ ∫ (x : Space), ∑ k, pd (unit k) (bas p) x * pd (unit k) (bas q) x / 2 + (-∑ x_1 ∈ range 5, uZ x_1 / ‖x - !₂[uR x_1 0, uR x_1 1, uR x_1 2]‖) * (bas p x * bas q x) = (∑ x, ∫ (a : Space), pd (unit x) (bas p) a * pd (unit x) (bas q) a / 2) - ∑ x ∈ range 5, ∫ (a : Space), uZ x * (1 / ‖a - vec (uR x)‖ * (bas p a * bas q a))
    rw [← integral_finsetSum _ (by intros; fun_prop), ← integral_finsetSum _ (by intros; fun_prop), ← integral_sub (by fun_prop) (by fun_prop)]
    --> ⊢ … = ∫ (a : Space), ∑ i, pd (unit i) (bas p) a * pd (unit i) (bas q) a / 2 - ∑ i ∈ range 5, uZ i * (1 / ‖a - vec (uR i)‖ * (bas p a * bas q a))
    congr 1; ext x
    --> x : Space
    --> ⊢ … = ∑ i, pd (unit i) (bas p) x * pd (unit i) (bas q) x / 2 - ∑ i ∈ range 5, uZ i * (1 / ‖x - vec (uR i)‖ * (bas p x * bas q x))
    simp only [sum_range_succ, sum_range_zero, vec]; ring
  --> ⊢ ∑ p ∈ range 65, ∑ q ∈ range 65, ∑ r ∈ range 65, ∑ s ∈ range 65, ((uD 0 p q + uD 1 p q) * (uD 0 r s + uD 1 r s) - uD 0 p s * uD 0 q r - uD 1 p s * uD 1 q r) * ∫ (y : Space) (z : Space), (bas p * bas q) y * (bas r * bas s) z / ‖y - z‖ = ∑ p ∈ range 65, ∑ q ∈ range 65, ∑ r ∈ range 65, ∑ s ∈ range 65, ((uD 0 p q + uD 1 p q) * (uD 0 r s + uD 1 r s) - uD 0 p s * uD 0 q r - uD 1 p s * uD 1 q r) * uG p q r s
  · refine sum_congr rfl fun p hp => sum_congr rfl fun q hq => sum_congr rfl fun r hr => sum_congr rfl fun s hs => congrArg _ ?_
    --> p : ℕ;  hp : p ∈ range 65;  q : ℕ;  hq : q ∈ range 65;  r : ℕ;  hr : r ∈ range 65;  s : ℕ
    --> hs : s ∈ range 65
    --> ⊢ ∫ (y : Space) (z : Space), (bas p * bas q) y * (bas r * bas s) z / ‖y - z‖ = uG p q r s
    rw [mem_range] at hp hq hr hs
    --> hp : p < 65;  hq : q < 65;  hr : r < 65;  hs : s < 65
    simp only [Pi.mul_apply, bas]
    --> ⊢ ∫ (y : Space) (z : Space), gto (ue p) (vec (uA p)) 0 y * gto (ue q) (vec (uA q)) 0 y * (gto (ue r) (vec (uA r)) 0 z * gto (ue s) (vec (uA s)) 0 z) / ‖y - z‖ = uG p q r s
    rw [gto_repulsion (pp hp hq) (pp hr hs), hsum, hsum, hermiteCoulomb_eq]
    erw [pow_zero, one_mul]; rfl
end My
end
end

-- Module Ba
section
noncomputable section
namespace My
open QM Numerics Finset
def Iv (x l h : ℝ) := l ≤ x ∧ x ≤ h
lemma Iv.cm {x l h} (a : Iv x l h) (c : ℝ) : Iv (c*x) (min (c*l) (c*h)) (max (c*l) (c*h)) := by
  obtain ⟨a,b⟩ := a
  rcases le_total 0 c with k|k
  · exact ⟨min_le_of_left_le (by nlinarith), le_max_of_le_right (by nlinarith)⟩
  · exact ⟨min_le_of_right_le (by nlinarith), le_max_of_le_left (by nlinarith)⟩
lemma Iv.mul {x l h y m k} (a : Iv x l h) (b : Iv y m k) : Iv (x*y) (ml l h m k) (mh l h m k) := by
  have := a.cm y
  --> this : Iv (y * x) (min (y * l) (y * h)) (max (y * l) (y * h))
  simp only [mul_comm y] at this
  --> this : Iv (x * y) (min (l * y) (h * y)) (max (l * y) (h * y))
  exact ⟨(min_le_min (b.cm l).1 (b.cm h).1).trans this.1, this.2.trans (max_le_max (b.cm l).2 (b.cm h).2)⟩
lemma Iv.add {x l h y m k} (a : Iv x l h) (b : Iv y m k) : Iv (x+y) (l+m) (h+k) := ⟨add_le_add a.1 b.1,add_le_add a.2 b.2⟩
lemma Iv.sub {x l h y m k} (a : Iv x l h) (b : Iv y m k) : Iv (x-y) (l-k) (h-m) := ⟨sub_le_sub a.1 b.2,sub_le_sub a.2 b.1⟩
lemma Iv.sq {x l h} (a : Iv x l h) (p : 0 ≤ l) : Iv (x^2) (l^2) (h^2) := ⟨pow_le_pow_left₀ p a.1 2,pow_le_pow_left₀ (p.trans a.1) a.2 2⟩
lemma Iv.sq' {x l h} (a : Iv x l h) (p : 0 ≤ x) : Iv (x^2) ((max 0 l)^2) (h^2) := Iv.sq ⟨max_le p a.1,a.2⟩ (le_max_left _ _)
lemma sle {n} {f g : ℕ → ℝ} (h : ∀ i < n, f i ≤ g i) : ∑ i ∈ range n, f i ≤ ∑ i ∈ range n, g i := sum_le_sum fun i hi => h i (mem_range.1 hi)
def gs (m d : ℕ) (z : ℝ) := ∑ i ∈ range 20, gterm m d i z
lemma Iv.gs {x l h} (a : Iv x l h) (m d) : Iv (gs m d x) (glo m d l h) (ghi m d l h) := by
  have this (i) : Iv (gterm m d i x) (min (gterm m d i l) (gterm m d i h)) (max (gterm m d i l) (gterm m d i h)) := by
    obtain ⟨a,b⟩ := a
    --> a : l ≤ x;  b : x ≤ h
    rcases le_total 0 (ga m i) with k|k
    --> k : 0 ≤ ga m i
    · rw [min_comm,max_comm]; /-> ⊢ Iv (gterm m d i x) (min (gterm m d i h) (gterm m d i l)) (max (gterm m d i h) (gterm m d i l)) -/ exact Iv.cm ⟨Real.exp_le_exp.2 (by nlinarith),Real.exp_le_exp.2 (by nlinarith)⟩ _
    --> k : ga m i ≤ 0
    · exact Iv.cm ⟨Real.exp_le_exp.2 (by nlinarith),Real.exp_le_exp.2 (by nlinarith)⟩ _
  exact ⟨sle fun i _ => (this i).1, sle fun i _ => (this i).2⟩
lemma th_pos (t z) : 0 < th t z := Real.exp_pos _
lemma th_anti (t) {x y} (p : 0 ≤ x) (h : x ≤ y) : th t y ≤ th t x := by unfold th; /-> ⊢ Real.exp (-(kap t 0 ^ 2 + kap t 1 ^ 2 * y + kap t 2 ^ 2 * y ^ 2 + kap t 3 ^ 2 * y ^ 3)) ≤ Real.exp (-(kap t 0 ^ 2 + kap t 1 ^ 2 * x + kap t 2 ^ 2 * x ^ 2 + kap t 3 ^ 2 * x ^ 3)) -/ gcongr
lemma th_le (t) {z} (p : 0 ≤ z) : th t z ≤ 1 := Real.exp_le_one_iff.2 (neg_nonpos.2 (by positivity))
lemma ZZ_iv (t) : Iv (ZZ t) 0 4 := by unfold ZZ Iv; /-> ⊢ (0 ≤ if t = 0 then 4 else if t = 1 then 3 else 1) ∧ (if t = 0 then 4 else if t = 1 then 3 else 1) ≤ 4 -/ split_ifs <;> norm_num
lemma ty_lt {a} (h : a < 5) : ty a < 3 := by unfold ty; omega
lemma sco_eq (v r) : sco v r = softCoulomb (1/√v) r := by simp [sco, softCoulomb_eq_boys]
lemma sco_anti (v) {x y} (p : 0 ≤ x) (h : x ≤ y) : sco v y ≤ sco v x := by
  simp only [sco_eq, softCoulomb]
  --> ⊢ 2 / √Real.pi * ∫ (t : ℝ) in 0..1 / √v, Real.exp (-t ^ 2 * y ^ 2) ≤ 2 / √Real.pi * ∫ (t : ℝ) in 0..1 / √v, Real.exp (-t ^ 2 * x ^ 2)
  refine mul_le_mul_of_nonneg_left (intervalIntegral.integral_mono_on (by positivity) (Continuous.intervalIntegrable (by fun_prop) _ _) (Continuous.intervalIntegrable (by fun_prop) _ _) fun t _ => ?_) (by positivity)
  --> t : ℝ;  x✝ : t ∈ Set.Icc 0 (1 / √v)  ⊢ Real.exp (-t ^ 2 * y ^ 2) ≤ Real.exp (-t ^ 2 * x ^ 2)
  simp only [neg_mul]; /-> ⊢ Real.exp (-(t ^ 2 * y ^ 2)) ≤ Real.exp (-(t ^ 2 * x ^ 2)) -/ gcongr
lemma Iv.sco {x l h} (a : Iv x l h) (p : 0 ≤ l) (v) : Iv (sco v x) (sco v h) (sco v l) := ⟨sco_anti v (p.trans a.1) a.2,sco_anti v p a.1⟩
lemma flo {r : ℝ} (n : ℝ) (h : 0 ≤ r) (p : 0 < n := by norm_num) : Iv r (⌊r*n⌋₊/n) ((⌊r*n⌋₊+1)/n) :=
  ⟨(div_le_iff₀ p).2 (Nat.floor_le (by positivity)), (le_div_iff₀ p).2 (Nat.lt_floor_add_one _).le⟩
def ix (r : ℝ) := ⌊r*32768⌋₊
def st (f : ℕ → ℝ) (M : ℕ) (r : ℝ) := if ix r < M then f (ix r) else 0
@[fun_prop] lemma st_meas (f M) : Measurable (st f M) :=
  (measurable_from_nat (f := fun i => if i < M then f i else 0)).comp (Nat.measurable_floor.comp (measurable_id.mul_const _))
lemma st_bd (f M r) : |st f M r| ≤ ∑ i ∈ range M, |f i| := by
  unfold st; split_ifs with h
  --> h : ix r < M  ⊢ |f (ix r)| ≤ ∑ i ∈ range M, |f i|
  · exact single_le_sum (f := fun i => |f i|) (fun _ _ => abs_nonneg _) (mem_range.2 h)
  --> h : ¬ix r < M  ⊢ |0| ≤ ∑ i ∈ range M, |f i|
  · rw [abs_zero]; /-> ⊢ 0 ≤ ∑ i ∈ range M, |f i| -/ positivity
def UU (t : ℕ) (r : ℝ) := st (fun i => |BB t (i/8)|) (8*MM t) r - st (fun _ => ZZ t) (8*MM t) r * (1/r)
@[fun_prop] lemma st_slow (f M) (c : Space) : Slow fun x : Space => st f M ‖x-c‖ := .of_bounded (by fun_prop) _ fun _ => st_bd _ _ _
@[fun_prop] lemma th_slow (t) (c : Space) : Slow fun x : Space => th t (‖x-c‖^2) := .of_bounded (by unfold th; fun_prop) 1 fun _ => by rw [abs_of_pos (th_pos _ _)]; /-> ⊢ th t (‖x✝ - c‖ ^ 2) ≤ 1 -/ exact th_le _ (sq_nonneg _)
@[fun_prop] lemma UU_w (t) (c : Space) : Weight fun x : Space => UU t ‖x-c‖ := by unfold UU; /-> ⊢ Weight fun x => st (fun i => |BB t (i / 8)|) (8 * MM t) ‖x - c‖ - st (fun x => ZZ t) (8 * MM t) ‖x - c‖ * (1 / ‖x - c‖) -/ fun_prop
def Geo (R : ℕ → Space) := ∀ a < 5, ‖R a - vec (site a)‖ ≤ 0.15
lemma RR_eq (a b) : RR a b = ‖vec (site a)-vec (site b)‖ := by
  unfold RR; split_ifs with h
  --> h : a = b  ⊢ 0 = ‖vec (site a) - vec (site b)‖
  · simp [h]
  --> h : ¬a = b  ⊢ √(∑ k ∈ range 3, (site a k - site b k) ^ 2) = ‖vec (site a) - vec (site b)‖
  · rw [vec_d]
lemma tri (x y z : Space) : Iv ‖x-y‖ (‖x-z‖-‖y-z‖) (‖x-z‖+‖y-z‖) := by
  simp only [← dist_eq_norm]; /-> ⊢ Iv (dist x y) (dist x z - dist y z) (dist x z + dist y z) -/ exact ⟨by linarith [dist_triangle x y z],dist_triangle_right _ _ _⟩
lemma Geo.d {R} (g : Geo R) {a b} (ha : a < 5) (hb : b < 5) : Iv ‖R a-R b‖ (RR a b-0.3) (RR a b+0.3) := by
  have p := tri (R a) (R b) (vec (site b))
  --> p : Iv ‖R a - R b‖ (‖R a - vec (site b)‖ - ‖R b - vec (site b)‖) (‖R a - vec (site b)‖ + ‖R b - vec (site b)‖)
  have q := tri (vec (site b)) (R a) (vec (site a))
  --> q : Iv ‖vec (site b) - R a‖ (‖vec (site b) - vec (site a)‖ - ‖R a - vec (site a)‖) (‖vec (site b) - vec (site a)‖ + ‖R a - vec (site a)‖)
  simp only [norm_sub_rev (vec (site b))] at q
  --> q : Iv ‖R a - vec (site b)‖ (‖vec (site a) - vec (site b)‖ - ‖R a - vec (site a)‖) (‖vec (site a) - vec (site b)‖ + ‖R a - vec (site a)‖)
  rw [RR_eq]; /-> ⊢ Iv ‖R a - R b‖ (‖vec (site a) - vec (site b)‖ - 0.3) (‖vec (site a) - vec (site b)‖ + 0.3) -/ constructor <;> linarith [p.1,p.2,q.1,q.2,g a ha,g b hb]
end My
end
end

-- Module Tr
def Tr.Facts : Prop :=
  ((0 : ℝ) < (Numerics.«chk» (200 : ℕ) (0 : ℕ) (524286 : ℕ) (524286 : ℕ) (524286 : ℕ) (524286 : ℕ) (524286 : ℕ))) ∧
  (∀ «t» : ℕ, «t» < (3 : ℕ) → (∀ «i» : ℕ, «i» < (20 : ℕ) → ((0.01 : ℝ) ≤ (Numerics.«ga» «t» «i»)))) ∧
  (∀ «t» : ℕ, «t» < (3 : ℕ) → (∀ «d» : ℕ, «d» < (2 : ℕ) → … (the rest restates the numerics in Lean)
section
noncomputable section
namespace My
open QM Numerics Finset
def tt (t : ℕ) (z : ℝ) := th t z*kd t z
def DD (t : ℕ) (z : ℝ) := 1.5*gs t 0 z+z*gs t 1 z-gs t 0 z*gs t 0 z*z/2
def EE (t : ℕ) (r : ℝ) := tt t (r^2)*gs t 0 (r^2)*r^2-(UU t r+ZZ t/r)
def PP (t w : ℕ) (r : ℝ) := ∑ i ∈ range 10, qq t i*sco (WW w+VV i) r
structure Enc (L : ℕ → ℝ) (t : ℕ) (r : ℝ) : Prop where
  x : Iv r (L 0) (-L 1)
  h : Iv (th t (r^2)) (L 2) (-L 3)
  u : Iv (tt t (r^2)) (L 4) (-L 5)
  s : Iv (gs t 0 (r^2)) (L 6) (-L 7)
  d : L 8 ≤ DD t (r^2)
  p : ∀ w, L (w+10) ≤ PP t w r+EE t r
lemma Enc.mono {L K t r} (e : Enc L t r) (h : ∀ c, K c ≤ L c) : Enc K t r := by
  have k {x a b} (i : Iv x (L a) (-L b)) : Iv x (K a) (-K b) := ⟨(h a).trans i.1,i.2.trans (neg_le_neg (h b))⟩
  exact ⟨k e.x,k e.h,k e.u,k e.s,(h _).trans e.d,fun w => (h _).trans (e.p w)⟩
lemma enc_leaf (t) {r} (p : 0 ≤ r) : Enc (LF (ix r/8) t) t r := by
  generalize hj : ix r/8 = j
  --> j : ℕ;  hj : ix r / 8 = j  ⊢ Enc (LF j t) t r
  have x : Iv r (j/4096) ((j+1:ℕ)/4096) := by
    have f : Iv r (ix r/32768) ((ix r+1)/32768) := flo 32768 p
    have a : (8*j:ℝ) ≤ ix r := by norm_cast; /-> ⊢ 8 * j ≤ ix r -/ omega
    have b : (ix r+1:ℝ) ≤ 8*(j+1:ℕ) := by norm_cast; /-> ⊢ ix r + 1 ≤ 8 * (j + 1) -/ omega
    constructor <;> linarith [f.1,f.2]
  have z := x.sq (by positivity)
  --> z : Iv (r ^ 2) ((↑j / 4096) ^ 2) ((↑(j + 1) / 4096) ^ 2)
  have h : Iv _ _ _ := ⟨th_anti t (sq_nonneg _) z.2,th_anti t (sq_nonneg _) z.1⟩
  --> h : Iv (th t (r ^ 2)) (th t ((↑(j + 1) / 4096) ^ 2)) (th t ((↑j / 4096) ^ 2))
  have km {a b : ℝ} (p : 0 ≤ a) (h : a ≤ b) : kd t a ≤ kd t b := by unfold kd; /-> ⊢ kap t 1 ^ 2 + 2 * kap t 2 ^ 2 * a + 3 * kap t 3 ^ 2 * a ^ 2 ≤ kap t 1 ^ 2 + 2 * kap t 2 ^ 2 * b + 3 * kap t 3 ^ 2 * b ^ 2 -/ gcongr
  have u : Iv (tt t (r^2)) _ _ := ⟨mul_le_mul h.1 (km (sq_nonneg _) z.1) (by unfold kd; positivity) (th_pos _ _).le,mul_le_mul h.2 (km (sq_nonneg _) z.2) (by unfold kd; positivity) (th_pos _ _).le⟩
  --> u : Iv (tt t (r ^ 2)) (th t ((↑(j + 1) / 4096) ^ 2) * kd t ((↑j / 4096) ^ 2)) (th t ((↑j / 4096) ^ 2) * kd t ((↑(j + 1) / 4096) ^ 2))
  have s := z.gs t 0
  --> s : Iv (gs t 0 (r ^ 2)) (glo t 0 ((↑j / 4096) ^ 2) ((↑(j + 1) / 4096) ^ 2)) (ghi t 0 ((↑j / 4096) ^ 2) ((↑(j + 1) / 4096) ^ 2))
  refine ⟨by simpa [LF,leaf] using x,by simpa [LF,leaf] using h,by simpa [LF,leaf] using u,by simpa [LF,leaf] using s,?_,fun w => ?_⟩
  --> ⊢ LF j t 8 ≤ DD t (r ^ 2)
  · have a := (z.mul (z.gs t 1)).1
    --> a : ml ((↑j / 4096) ^ 2) ((↑(j + 1) / 4096) ^ 2) (glo t 1 ((↑j / 4096) ^ 2) ((↑(j + 1) / 4096) ^ 2)) (ghi t 1 ((↑j / 4096) ^ 2) ((↑(j + 1) / 4096) ^ 2)) ≤ r ^ 2 * gs t 1 (r ^ 2)
    have b := ((s.mul s).mul z).2
    simp only [LF,leaf,DD,Nat.reduceLT,Nat.reduceEqDiff,↓reduceIte]; linarith [s.1]
  --> w : ℕ  ⊢ LF j t (w + 10) ≤ PP t w r + EE t r
  · rw [LF,if_neg (by omega),Nat.add_sub_cancel]
    --> ⊢ ∑ i ∈ range 10, min (qq t i * SC (j + 1) w i) (qq t i * SC j w i) + L9 j t ≤ PP t w r + EE t r
    refine add_le_add (sle fun i _ => ((x.sco (by positivity) _).cm _).1) ?_
    --> ⊢ L9 j t ≤ EE t r
    simp only [L9,leaf,EE,Nat.reduceLT,Nat.reduceEqDiff,↓reduceIte]
    refine sub_le_sub ((u.mul s).mul z).1 ?_
    --> ⊢ UU t r + ZZ t / r ≤ if j < MM t then |BB t j| else ZZ t / (↑j / 4096)
    simp only [UU,st,hj,show ix r < 8*MM t ↔ j < MM t by omega]
    --> ⊢ (if j < MM t then |BB t j| else 0) - (if j < MM t then ZZ t else 0) * (1 / r) + ZZ t / r ≤ …
    split_ifs with k
    --> k : j < MM t  ⊢ |BB t j| - ZZ t * (1 / r) + ZZ t / r ≤ |BB t j|
    · apply le_of_eq; /-> ⊢ |BB t j| - ZZ t * (1 / r) + ZZ t / r = |BB t j| -/ ring
    --> k : ¬j < MM t  ⊢ 0 - 0 * (1 / r) + ZZ t / r ≤ ZZ t / (↑j / 4096)
    · have : 0 < j := by unfold MM at k; /-> k : ¬j < if t = 0 then 9216 else if t = 1 then 11264 else 6144 -/ split_ifs at k <;> omega
      simpa using div_le_div_of_nonneg_left (ZZ_iv t).1 (by positivity) x.1
inductive In (r : ℝ) : ℕ → Prop
  | lf (j) : j < NN → (∀ t, Enc (LF j t) t r) → In r j
  | up (j s) : NN ≤ j → j+1 < 2*NN → s < 2 → In r (2*(j-NN)+s) → In r j
lemma LL_eq (j t c) : LL j t c = if NN ≤ j ∧ j+1 < 2*NN then min (LL (2*(j-NN)) t c) (LL (2*(j-NN)+1) t c) else LF j t c := by rw [LL]
lemma In.enc {r j} (h : In r j) (t) : Enc (LL j t) t r := by
  induction h with
  --> a : j < NN;  b : ∀ (t : ℕ), Enc (LF j t) t r
  | lf j a b => exact (b t).mono fun c => by rw [LL,if_neg (by omega)]
  | up j s a b c _ ih =>
    --> s : ℕ;  a : NN ≤ j;  b : j + 1 < 2 * NN;  c : s < 2;  a✝ : In r (2 * (j - NN) + s)
    --> ih : Enc (LL (2 * (j - NN) + s) t) t r
    refine ih.mono fun c => ?_
    --> c : ℕ  ⊢ LL j t c ≤ LL (2 * (j - NN) + s) t c
    rw [LL.eq_1 j,if_pos ⟨a,b⟩]
    --> ⊢ min (LL (2 * (j - NN)) t c) (LL (2 * (j - NN) + 1) t c) ≤ LL (2 * (j - NN) + s) t c
    generalize 2*(j-NN) = J
    --> J : ℕ  ⊢ min (LL J t c) (LL (J + 1) t c) ≤ LL (J + s) t c
    interval_cases s
    --> c : 0 < 2;  a✝ : In r (2 * (j - NN) + 0);  ih : Enc (LL (2 * (j - NN) + 0) t) t r
    --> ⊢ min (LL J t c✝) (LL (J + 1) t c✝) ≤ LL (J + 0) t c✝
    exacts [min_le_left _ _,min_le_right _ _]
lemma In.root {r} (hN : NN = 262144) (n : ℕ) : ∀ j, j < 524287 → 524286 ≤ j+n → In r j → In r 524286 := by
  induction n with
  --> ⊢ ∀ j < 524287, 524286 ≤ j + 0 → In r j → In r 524286
  | zero => intro j a b h; /-> j : ℕ;  a : j < 524287;  b : 524286 ≤ j + 0;  h : In r j -/ rwa [show j = 524286 by omega] at h
  | succ n ih =>
    --> ih : ∀ j < 524287, 524286 ≤ j + n → In r j → In r 524286
    --> ⊢ ∀ j < 524287, 524286 ≤ j + (n + 1) → In r j → In r 524286
    intro j a b h
    --> j : ℕ;  a : j < 524287;  b : 524286 ≤ j + (n + 1);  h : In r j
    by_cases e : j = 524286
    --> e : j = 524286
    · rwa [e] at h
    --> e : ¬j = 524286
    exact ih (j/2+NN) (by omega) (by omega) (.up _ (j%2) (by omega) (by omega) (by omega) (by rwa [Nat.add_sub_cancel,Nat.div_add_mod]))
section
variable (R : ℕ → Space) (x : Space)
def eta := 1-∑ a ∈ range 5, th (ty a) (‖x-R a‖^2)
def cro (a b : ℕ) := (tt (ty a) (‖x-R a‖^2)*gs (ty b) 0 (‖x-R b‖^2)+tt (ty b) (‖x-R b‖^2)*gs (ty a) 0 (‖x-R a‖^2)-eta R x*(gs (ty a) 0 (‖x-R a‖^2)*gs (ty b) 0 (‖x-R b‖^2)))*inner ℝ (x-R a) (x-R b)
def Good := 0 ≤ eta R x ∧ ∃ w, 0 ≤ ∑ a ∈ range 5, (PP (ty a) w ‖x-R a‖+EE (ty a) ‖x-R a‖)+(∑ a ∈ range 5, DD (ty a) (‖x-R a‖^2))*eta R x+∑ a ∈ range 5, ∑ b ∈ range a, cro R x a b-1/√(2*Real.pi*WW w)-lev
variable {R x}
lemma valu_ok (g : Geo R) {w i j k l m} (h : ∀ a < 5, In ‖x-R a‖ (sel a i j k l m)) (p : 0 < valu w i j k l m) : Good R x := by
  have E (a ha) := (h a ha).enc (ty a)
  --> E : ∀ a < 5, Enc (LL (sel a i j k l m) (ty a)) (ty a) ‖x - R a‖
  have e : Iv (eta R x) _ _ := ⟨sub_le_sub_left (sle fun a ha => (E a ha).h.2) 1,sub_le_sub_left (sle fun a ha => (E a ha).h.1) 1⟩
  --> e : Iv (eta R x) (1 - ∑ i_1 ∈ range 5, -LL (sel i_1 i j k l m) (ty i_1) 3) (1 - ∑ i_1 ∈ range 5, LL (sel i_1 i j k l m) (ty i_1) 2)
  obtain ⟨p,q⟩ := lt_min_iff.1 p
  --> p : 0 < 1 - ∑ a ∈ range 5, -(fun a c => LL (sel a i j k l m) (ty a) c) a 3
  refine ⟨p.le.trans e.1,w,q.le.trans (sub_le_sub_right (sub_le_sub_right (add_le_add (add_le_add (sle fun a ha => (E a ha).p w) ((e.cm _).1.trans (mul_le_mul_of_nonneg_right (sle fun a ha => (E a ha).d) (p.le.trans e.1)))) (sle fun a ha => sle fun b hb => ?_)) _) _)⟩
  --> a : ℕ;  ha : a < 5;  b : ℕ;  hb : b < a
  --> ⊢ crs a b (sel a i j k l m) (sel b i j k l m) (1 - ∑ a ∈ range 5, -(fun a c => LL (sel a i j k l m) (ty a) c) a 3) (1 - ∑ a ∈ range 5, (fun a c => LL (sel a i j k l m) (ty a) c) a 2) ≤ cro R x a b
  have A := E a ha
  --> A : Enc (LL (sel a i j k l m) (ty a)) (ty a) ‖x - R a‖
  have B := E b (hb.trans ha)
  --> B : Enc (LL (sel b i j k l m) (ty b)) (ty b) ‖x - R b‖
  refine ((((A.u.mul B.s).add (B.u.mul A.s)).sub (e.mul (A.s.mul B.s))).mul ?_).1
  have c := abs_le.1 ((abs_real_inner_le_norm (x-R a) (x-R b)).trans (mul_le_mul A.x.2 B.x.2 (norm_nonneg _) ((norm_nonneg _).trans A.x.2)))
  --> c : -(-LL (sel a i j k l m) (ty a) 1 * -LL (sel b i j k l m) (ty b) 1) ≤ inner ℝ (x - R a) (x - R b) ∧ inner ℝ (x - R a) (x - R b) ≤ -LL (sel a i j k l m) (ty a) 1 * -LL (sel b i j k l m) (ty b) 1
  --> ⊢ (long)
  have n := norm_sub_sq_real (x-R a) (x-R b)
  --> n : ‖x - R a - (x - R b)‖ ^ 2 = ‖x - R a‖ ^ 2 - 2 * inner ℝ (x - R a) (x - R b) + ‖x - R b‖ ^ 2
  --> ⊢ (long)
  rw [sub_sub_sub_cancel_left,norm_sub_rev] at n
  --> n : ‖R a - R b‖ ^ 2 = ‖x - R a‖ ^ 2 - 2 * inner ℝ (x - R a) (x - R b) + ‖x - R b‖ ^ 2  ⊢ (long)
  obtain ⟨a1,a2⟩ := A.x.sq' (norm_nonneg _)
  --> a1 : max 0 (LL (sel a i j k l m) (ty a) 0) ^ 2 ≤ ‖x - R a‖ ^ 2
  --> a2 : ‖x - R a‖ ^ 2 ≤ (-LL (sel a i j k l m) (ty a) 1) ^ 2  ⊢ (long)
  obtain ⟨b1,b2⟩ := B.x.sq' (norm_nonneg _)
  --> b1 : max 0 (LL (sel b i j k l m) (ty b) 0) ^ 2 ≤ ‖x - R b‖ ^ 2
  --> b2 : ‖x - R b‖ ^ 2 ≤ (-LL (sel b i j k l m) (ty b) 1) ^ 2  ⊢ (long)
  obtain ⟨d1,d2⟩ := (g.d ha (hb.trans ha)).sq' (norm_nonneg _)
  --> d1 : max 0 (RR a b - 0.3) ^ 2 ≤ ‖R a - R b‖ ^ 2;  d2 : ‖R a - R b‖ ^ 2 ≤ (RR a b + 0.3) ^ 2  ⊢ (long)
  exact ⟨max_le (by linarith only [c.1]) (by linarith only [n,a1,b1,d2]),le_min (by linarith only [c.2]) (by linarith only [n,a2,b2,d1])⟩
lemma infe_ok (g : Geo R) {w i j k l m} (h : ∀ a < 5, In ‖x-R a‖ (sel a i j k l m)) : infe w i j k l m ≤ 0 := by
  refine sub_nonpos.2 (le_trans (b := ∑ a ∈ range 5, (∑ b ∈ range 5, dic w b)*dic w a*‖x-vec (site a)‖^2) ?_ (sle fun a ha => (Iv.cm (Iv.sq' ?_ (norm_nonneg _)) _).2))
  --> ⊢ ∑ a ∈ range 5, ∑ b ∈ range a, dic w a * dic w b * RR a b ^ 2 ≤ ∑ a ∈ range 5, (∑ b ∈ range 5, dic w b) * dic w a * ‖x - vec (site a)‖ ^ 2
  · have : 0 ≤ ∑ k : Fin 3, (∑ a ∈ range 5, dic w a*(x k-vec (site a) k))^2 := by positivity
    simp only [RR_eq,EuclideanSpace.real_norm_sq_eq,sum_range_succ,sum_range_zero,Fin.sum_univ_three,PiLp.sub_apply] at this ⊢
    linarith
  --> a : ℕ;  ha : a < 5
  --> ⊢ Iv ‖x - vec (site a)‖ (LL (sel a i j k l m) (ty a) 0 - 0.15) (-LL (sel a i j k l m) (ty a) 1 + 0.15)
  · have A := ((h a ha).enc (ty a)).x
    --> A : Iv ‖x - R a‖ (LL (sel a i j k l m) (ty a) 0) (-LL (sel a i j k l m) (ty a) 1)
    have t := tri x (R a) (vec (site a))
    --> t : Iv ‖x - R a‖ (‖x - vec (site a)‖ - ‖R a - vec (site a)‖) (‖x - vec (site a)‖ + ‖R a - vec (site a)‖)
    constructor <;> linarith [A.1,A.2,t.1,t.2,g a ha]
lemma chk_ok (g : Geo R) (f : ℕ) (JB : 100 < f → ∀ q < NJ, (∀ a < 5, In ‖x-R a‖ (sel a (job q 0) (job q 1) (job q 2) (job q 3) (job q 4))) → Good R x) : ∀ n i j k l m, (∀ a < 5, In ‖x-R a‖ (sel a i j k l m)) → 0 < chk f n i j k l m → Good R x := by
  induction f with
  --> JB : 100 < 0 → …
  --> ⊢ ∀ (n i j k l m : ℕ), (∀ a < 5, In ‖x - R a‖ (sel a i j k l m)) → 0 < chk 0 n i j k l m → Good R x
  | zero => intro n i j k l m _ p; rw [chk] at p; /-> n i j k l m : ℕ;  a✝ : ∀ a < 5, In ‖x - R a‖ (sel a i j k l m) -/ simp at p
  | succ f ih =>
    --> ih : (100 < f → ∀ q < NJ, (∀ a < 5, In ‖x - R a‖ (sel a (job q 0) (job q 1) (job q 2) (job q 3) (job q 4))) → Good R x) → ∀ (n i j k l m : ℕ), (∀ a < 5, In ‖x - R a‖ (sel a i j k l m)) → 0 < chk f n i j k l m → Good R x
    --> JB : 100 < f + 1 → …
    --> ⊢ ∀ (n i j k l m : ℕ), (∀ a < 5, In ‖x - R a‖ (sel a i j k l m)) → 0 < chk (f + 1) n i j k l m → Good R x
    intro n i j k l m h p
    --> n i j k l m : ℕ;  h : ∀ a < 5, In ‖x - R a‖ (sel a i j k l m);  p : 0 < chk (f + 1) n i j k l m
    rw [chk,if_neg (by omega),Nat.add_sub_cancel] at p
    --> p : 0 < if 100 < f + 1 ∧ J0 ≤ n then mat (n - J0) i j k l m else if code n < 5 then min (chk f (kid n) (spl (code n) 0 i 0) (spl (code n) 1 j 0) (spl (code n) 2 k 0) (spl (code n) 3 l 0) (spl (code n) 4 m 0)) (chk f (kid n + 1) (spl (code n) 0 i 1) (spl (code n) 1 j 1) (spl (code n) 2 k 1) (spl (code n) 3 l 1) (spl (code n) 4 m 1)) else if code n < 21 then valu (code n - 5) i j k l m else infe (code n - 21) i j k l m
    replace ih := ih fun h => JB (by omega)
    --> ih : ∀ (n i j k l m : ℕ), (∀ a < 5, In ‖x - R a‖ (sel a i j k l m)) → 0 < chk f n i j k l m → Good R x
    by_cases e : 100 < f+1 ∧ J0 ≤ n
    --> e : 100 < f + 1 ∧ J0 ≤ n
    · rw [if_pos e,mat] at p
      --> p : 0 < if n - J0 < NJ ∧ i = job (n - J0) 0 ∧ j = job (n - J0) 1 ∧ k = job (n - J0) 2 ∧ l = job (n - J0) 3 ∧ m = job (n - J0) 4 then 1 else 0
      split_ifs at p with q
      --> q : n - J0 < NJ ∧ i = job (n - J0) 0 ∧ j = job (n - J0) 1 ∧ k = job (n - J0) 2 ∧ l = job (n - J0) 3 ∧ m = job (n - J0) 4
      --> p : 0 < 1
      · obtain ⟨q,rfl,rfl,rfl,rfl,rfl⟩ := q
        --> q : n - J0 < NJ
        --> h : ∀ a < 5, In ‖x - R a‖ (sel a (job (n - J0) 0) (job (n - J0) 1) (job (n - J0) 2) (job (n - J0) 3) (job (n - J0) 4))
        exact JB e.1 _ q h
      --> q : ¬(n - J0 < NJ ∧ i = job (n - J0) 0 ∧ j = job (n - J0) 1 ∧ k = job (n - J0) 2 ∧ l = job (n - J0) 3 ∧ m = job (n - J0) 4)
      --> p : 0 < 0
      · simp at p
    --> e : ¬(100 < f + 1 ∧ J0 ≤ n)
    rw [if_neg e] at p
    --> p : 0 < if code n < 5 then min (chk f (kid n) (spl (code n) 0 i 0) (spl (code n) 1 j 0) (spl (code n) 2 k 0) (spl (code n) 3 l 0) (spl (code n) 4 m 0)) (chk f (kid n + 1) (spl (code n) 0 i 1) (spl (code n) 1 j 1) (spl (code n) 2 k 1) (spl (code n) 3 l 1) (spl (code n) 4 m 1)) else if code n < 21 then valu (code n - 5) i j k l m else infe (code n - 21) i j k l m
    generalize code n = c at p
    --> c : ℕ
    --> p : 0 < if c < 5 then min (chk f (kid n) (spl c 0 i 0) (spl c 1 j 0) (spl c 2 k 0) (spl c 3 l 0) (spl c 4 m 0)) (chk f (kid n + 1) (spl c 0 i 1) (spl c 1 j 1) (spl c 2 k 1) (spl c 3 l 1) (spl c 4 m 1)) else if c < 21 then valu (c - 5) i j k l m else infe (c - 21) i j k l m
    split_ifs at p with hc
    --> hc : c < 5
    --> p : 0 < min (chk f (kid n) (spl c 0 i 0) (spl c 1 j 0) (spl c 2 k 0) (spl c 3 l 0) (spl c 4 m 0)) (chk f (kid n + 1) (spl c 0 i 1) (spl c 1 j 1) (spl c 2 k 1) (spl c 3 l 1) (spl c 4 m 1))
    · obtain ⟨s,hs,q⟩ : ∃ s < 2, In ‖x-R c‖ (spl c c (sel c i j k l m) s) := by
        have := h c hc
        --> this : In ‖x - R c‖ (sel c i j k l m)
        generalize sel c i j k l m = J at this
        --> J : ℕ;  this : In ‖x - R c‖ J  ⊢ ∃ s < 2, In ‖x - R c‖ (spl c c J s)
        cases this with
        --> a : J < NN;  b : ∀ (t : ℕ), Enc (LF J t) t ‖x - R c‖
        | lf _ a b => exact ⟨0,two_pos,by rw [spl,if_neg (by omega)]; /-> ⊢ In ‖x - R c‖ J -/ exact .lf _ a b⟩
        --> s : ℕ;  d : s < 2;  a : NN ≤ J;  b : J + 1 < 2 * NN;  e : In ‖x - R c‖ (2 * (J - NN) + s)
        | up _ s a b d e => exact ⟨s,d,by rwa [spl,if_pos ⟨rfl,a⟩]⟩
      have H : ∀ a < 5, In ‖x-R a‖ (sel a (spl c 0 i s) (spl c 1 j s) (spl c 2 k s) (spl c 3 l s) (spl c 4 m s)) := fun a ha => by
        --> a : ℕ;  ha : a < 5
        --> ⊢ In ‖x - R a‖ (sel a (spl c 0 i s) (spl c 1 j s) (spl c 2 k s) (spl c 3 l s) (spl c 4 m s))
        have : In ‖x-R a‖ (spl c a (sel a i j k l m) s) := by
          by_cases e : a = c
          --> e : a = c
          · rwa [e]
          --> e : ¬a = c
          · rw [spl,if_neg (by tauto)]; /-> ⊢ In ‖x - R a‖ (sel a i j k l m) -/ exact h a ha
        interval_cases a <;> simpa [sel] using this
      interval_cases s
      --> hs : 0 < 2;  q : In ‖x - R c‖ (spl c c (sel c i j k l m) 0)
      --> H : ∀ a < 5, In ‖x - R a‖ (sel a (spl c 0 i 0) (spl c 1 j 0) (spl c 2 k 0) (spl c 3 l 0) (spl c 4 m 0))
      exacts [ih _ _ _ _ _ _ H (lt_min_iff.1 p).1,ih _ _ _ _ _ _ H (lt_min_iff.1 p).2]
    --> hc : ¬c < 5;  h✝ : c < 21;  p : 0 < valu (c - 5) i j k l m
    · exact valu_ok g h p
    --> hc : ¬c < 5;  h✝ : ¬c < 21;  p : 0 < infe (c - 21) i j k l m
    · exact absurd p (infe_ok g h).not_gt
lemma far_gs (F : Tr.Facts) {t d z} (ht : t < 3) (hd : d < 2) (h : 2916 ≤ z) : |gs t d z| *z ≤ 0.00001 := by
  refine le_trans ((mul_le_mul_of_nonneg_right (abs_sum_le_sum_abs _ _) (by linarith)).trans ?_) (F.2.2.1 t ht d hd)
  --> ⊢ (∑ i ∈ range 20, |gterm t d i z|) * z ≤ ∑ i ∈ range 20, |gterm t d i 2916| * 2916
  rw [sum_mul]; refine sle fun i hi => ?_
  --> i : ℕ;  hi : i < 20  ⊢ |gterm t d i z| * z ≤ |gterm t d i 2916| * 2916
  have a := F.2.1 t ht i hi
  --> a : 1e-2 ≤ ga t i
  have e : gterm t d i 2916 = gterm t d i z*Real.exp (ga t i*(z-2916)) := by
    unfold gterm; rw [mul_assoc _ (Real.exp _),← Real.exp_add]; congr 2; /-> ⊢ -ga t i * 2916 = -ga t i * z + ga t i * (z - 2916) -/ ring
  rw [e,abs_mul,Real.abs_exp,mul_assoc]
  --> ⊢ |gterm t d i z| * z ≤ |gterm t d i z| * (Real.exp (ga t i * (z - 2916)) * 2916)
  gcongr; /-> ⊢ z ≤ Real.exp (ga t i * (z - 2916)) * 2916 -/ nlinarith [Real.add_one_le_exp (ga t i*(z-2916))]
lemma far_tt (t) {z} (h : 0 ≤ z) : |tt t z| *z ≤ 3 := by
  rw [abs_of_nonneg (by unfold tt th kd; positivity),tt,th,Real.exp_neg,mul_assoc,inv_mul_le_iff₀ (Real.exp_pos _)]
  --> ⊢ kd t z * z ≤ Real.exp (kap t 0 ^ 2 + kap t 1 ^ 2 * z + kap t 2 ^ 2 * z ^ 2 + kap t 3 ^ 2 * z ^ 3) * 3
  grw [← Real.add_one_le_exp]
  --> ⊢ kd t z * z ≤ (kap t 0 ^ 2 + kap t 1 ^ 2 * z + kap t 2 ^ 2 * z ^ 2 + kap t 3 ^ 2 * z ^ 3 + 1) * 3
  have : 0 ≤ 3*kap t 0^2+2*kap t 1^2*z+kap t 2^2*z^2 := by positivity
  unfold kd; /-> ⊢ (kap t 1 ^ 2 + 2 * kap t 2 ^ 2 * z + 3 * kap t 3 ^ 2 * z ^ 2) * z ≤ … -/ linarith
lemma far (F : Tr.Facts) (h : ∀ a < 5, 54 ≤ ‖x-R a‖) : Good R x := by
  have z (a) (ha : a < 5) : 2916 ≤ ‖x-R a‖^2 := by nlinarith [h a ha]
  have e0 : 0 ≤ eta R x := by
    have := sle fun a ha => (th_anti (ty a) (by norm_num) (z a ha)).trans (F.2.2.2.1 _ (ty_lt ha))
    --> this : ∑ i ∈ range 5, th (ty i) (‖x - R i‖ ^ 2) ≤ ∑ i ∈ range 5, 0.1
    norm_num at this; unfold eta; /-> this : ∑ i ∈ range 5, th (ty i) (‖x - R i‖ ^ 2) ≤ 1 / 2  ⊢ 0 ≤ 1 - ∑ a ∈ range 5, th (ty a) (‖x - R a‖ ^ 2) -/ linarith
  have e1 : eta R x ≤ 1 := sub_le_self _ (sum_nonneg fun _ _ => (th_pos _ _).le)
  have S (a ha) := far_gs F (ty_lt ha) two_pos (z a ha)
  --> S : ∀ a < 5, |gs (ty a) 0 (‖x - R a‖ ^ 2)| * ‖x - R a‖ ^ 2 ≤ 1e-5
  have T (a) := far_tt (ty a) (sq_nonneg ‖x-R a‖)
  --> T : ∀ (a : ℕ), |tt (ty a) (‖x - R a‖ ^ 2)| * ‖x - R a‖ ^ 2 ≤ 3
  have dn {a} (ha : a < 5) {y c : ℝ} (k : |y| *‖x-R a‖^2 ≤ c) : |y| *‖x-R a‖ ≤ c := le_trans (by gcongr; nlinarith only [h a ha]) k
  have A : ∀ a < 5, -((∑ i ∈ range 10, |qq (ty a) i|+ZZ (ty a))/54)-0.0001 ≤ PP (ty a) 200 ‖x-R a‖+EE (ty a) ‖x-R a‖ := fun a ha => by
    --> a : ℕ;  ha : a < 5
    --> ⊢ -((∑ i ∈ range 10, |qq (ty a) i| + ZZ (ty a)) / 54) - 1e-4 ≤ PP (ty a) 200 ‖x - R a‖ + EE (ty a) ‖x - R a‖
    have r := h a ha
    --> r : 54 ≤ ‖x - R a‖
    have p : ∑ i ∈ range 10, -(|qq (ty a) i|/54) ≤ PP (ty a) 200 ‖x-R a‖ := sle fun i _ => by
      --> i : ℕ;  x✝ : i < 10  ⊢ -(|qq (ty a) i| / 54) ≤ qq (ty a) i * sco (WW 200 + VV i) ‖x - R a‖
      rw [sco_eq]
      --> ⊢ -(|qq (ty a) i| / 54) ≤ qq (ty a) i * softCoulomb (1 / √(WW 200 + VV i)) ‖x - R a‖
      have a1 := softCoulomb_nonneg (μ := 1/√(WW 200+VV i)) (by positivity) ‖x-R a‖
      --> a1 : 0 ≤ softCoulomb (1 / √(WW 200 + VV i)) ‖x - R a‖
      have a2 := (softCoulomb_le (1/√(WW 200+VV i)) (by linarith)).trans (one_div_le_one_div_of_le (by norm_num) r)
      --> a2 : softCoulomb (1 / √(WW 200 + VV i)) ‖x - R a‖ ≤ 1 / 54
      nlinarith only [a1,a2,abs_nonneg (qq (ty a) i),neg_abs_le (qq (ty a) i)]
    rw [sum_neg_distrib,← sum_div] at p
    --> p : -((∑ i ∈ range 10, |qq (ty a) i|) / 54) ≤ PP (ty a) 200 ‖x - R a‖
    have i : 100000 ≤ ix ‖x-R a‖ := Nat.le_floor (by push_cast; /-> ⊢ 100000 ≤ ‖x - R a‖ * 32768 -/ linarith)
    have i : ¬ ix ‖x-R a‖ < 8*MM (ty a) := by unfold MM; /-> ⊢ ¬ix ‖x - R a‖ < 8 * if ty a = 0 then 9216 else if ty a = 1 then 11264 else 6144 -/ split_ifs <;> omega
    have t : |tt (ty a) (‖x-R a‖^2)| ≤ 3 := by nlinarith only [T a,z a ha]
    have k := mul_le_mul t (S a ha) (by positivity) (by norm_num)
    --> k : |tt (ty a) (‖x - R a‖ ^ 2)| * (|gs (ty a) 0 (‖x - R a‖ ^ 2)| * ‖x - R a‖ ^ 2) ≤ 3 * 1e-5
    rw [← mul_assoc,← abs_mul] at k
    --> k : |tt (ty a) (‖x - R a‖ ^ 2) * gs (ty a) 0 (‖x - R a‖ ^ 2)| * ‖x - R a‖ ^ 2 ≤ 3 * 1e-5
    grw [← neg_le_abs] at k
    --> k : -(tt (ty a) (‖x - R a‖ ^ 2) * gs (ty a) 0 (‖x - R a‖ ^ 2)) * ‖x - R a‖ ^ 2 ≤ 3 * 1e-5
    simp only [EE,UU,st,if_neg i]
    --> ⊢ … ≤ PP (ty a) 200 ‖x - R a‖ + (tt (ty a) (‖x - R a‖ ^ 2) * gs (ty a) 0 (‖x - R a‖ ^ 2) * ‖x - R a‖ ^ 2 - (0 - 0 * (1 / ‖x - R a‖) + ZZ (ty a) / ‖x - R a‖))
    linarith [div_le_div_of_nonneg_left (ZZ_iv (ty a)).1 (by norm_num) r]
  have B : ∀ a < 5, -0.001 ≤ DD (ty a) (‖x-R a‖^2) := fun a ha => by
    --> a : ℕ;  ha : a < 5  ⊢ -1e-3 ≤ DD (ty a) (‖x - R a‖ ^ 2)
    have s := S a ha
    --> s : |gs (ty a) 0 (‖x - R a‖ ^ 2)| * ‖x - R a‖ ^ 2 ≤ 1e-5
    have t : |gs (ty a) 0 (‖x-R a‖^2)| ≤ 0.00001 := by nlinarith only [s,z a ha]
    have k := mul_le_mul t s (by positivity) (by norm_num)
    --> k : |gs (ty a) 0 (‖x - R a‖ ^ 2)| * (|gs (ty a) 0 (‖x - R a‖ ^ 2)| * ‖x - R a‖ ^ 2) ≤ 1e-5 * 1e-5
    rw [← mul_assoc,abs_mul_abs_self] at k
    --> k : gs (ty a) 0 (‖x - R a‖ ^ 2) * gs (ty a) 0 (‖x - R a‖ ^ 2) * ‖x - R a‖ ^ 2 ≤ 1e-5 * 1e-5
    have d := far_gs F (ty_lt ha) one_lt_two (z a ha)
    --> d : |gs (ty a) 1 (‖x - R a‖ ^ 2)| * ‖x - R a‖ ^ 2 ≤ 1e-5
    grw [← neg_le_abs] at d
    --> d : -gs (ty a) 1 (‖x - R a‖ ^ 2) * ‖x - R a‖ ^ 2 ≤ 1e-5
    unfold DD; /-> ⊢ -1e-3 ≤ 1.5 * gs (ty a) 0 (‖x - R a‖ ^ 2) + ‖x - R a‖ ^ 2 * gs (ty a) 1 (‖x - R a‖ ^ 2) - gs (ty a) 0 (‖x - R a‖ ^ 2) * gs (ty a) 0 (‖x - R a‖ ^ 2) * ‖x - R a‖ ^ 2 / 2 -/ linarith [(abs_le.1 t).1]
  have C : ∀ a < 5, ∀ b < a, -0.0001 ≤ cro R x a b := fun a ha b hb => by
    --> a : ℕ;  ha : a < 5;  b : ℕ;  hb : b < a  ⊢ -1e-4 ≤ cro R x a b
    have hb := hb.trans ha
    --> hb : b < 5
    apply neg_le_of_abs_le
    --> ⊢ |cro R x a b| ≤ 1e-4
    rw [cro,abs_mul]
    --> ⊢ |tt (ty a) (‖x - R a‖ ^ 2) * gs (ty b) 0 (‖x - R b‖ ^ 2) + tt (ty b) (‖x - R b‖ ^ 2) * gs (ty a) 0 (‖x - R a‖ ^ 2) - eta R x * (gs (ty a) 0 (‖x - R a‖ ^ 2) * gs (ty b) 0 (‖x - R b‖ ^ 2))| * |inner ℝ (x - R a) (x - R b)| ≤ 1e-4
    grw [abs_real_inner_le_norm,abs_sub,abs_add_le]
    --> ⊢ (|…| + |…| + |…|) * (‖x - R a‖ * ‖x - R b‖) ≤ 1e-4
    simp only [abs_mul,abs_of_nonneg e0]
    --> ⊢ (|tt (ty a) (‖x - R a‖ ^ 2)| * |gs (ty b) 0 (‖x - R b‖ ^ 2)| + |tt (ty b) (‖x - R b‖ ^ 2)| * |gs (ty a) 0 (‖x - R a‖ ^ 2)| + eta R x * (|gs (ty a) 0 (‖x - R a‖ ^ 2)| * |gs (ty b) 0 (‖x - R b‖ ^ 2)|)) * (‖x - R a‖ * ‖x - R b‖) ≤ 1e-4
    grw [e1]
    --> ⊢ (… + 1 * …) * (‖x - R a‖ * ‖x - R b‖) ≤ 1e-4
    linarith [mul_le_mul (dn ha (T a)) (dn hb (S b hb)) (by positivity) (by norm_num),mul_le_mul (dn hb (T b)) (dn ha (S a ha)) (by positivity) (by norm_num),mul_le_mul (dn ha (S a ha)) (dn hb (S b hb)) (by positivity) (by norm_num)]
  refine ⟨e0,200,?_⟩
  --> ⊢ 0 ≤ ∑ a ∈ range 5, (PP (ty a) 200 ‖x - R a‖ + EE (ty a) ‖x - R a‖) + (∑ a ∈ range 5, DD (ty a) (‖x - R a‖ ^ 2)) * eta R x + ∑ a ∈ range 5, ∑ b ∈ range a, cro R x a b - 1 / √(2 * Real.pi * WW 200) - lev
  have A := sle A
  --> A : ∑ i ∈ range 5, (-((∑ i_1 ∈ range 10, |qq (ty i) i_1| + ZZ (ty i)) / 54) - 1e-4) ≤ ∑ i ∈ range 5, (PP (ty i) 200 ‖x - R i‖ + EE (ty i) ‖x - R i‖)
  have B := mul_le_mul_of_nonneg_right (sle B) e0
  --> B : (∑ i ∈ range 5, -1e-3) * eta R x ≤ (∑ i ∈ range 5, DD (ty i) (‖x - R i‖ ^ 2)) * eta R x
  have C := sle fun a ha => sle (C a ha)
  --> C : ∑ i ∈ range 5, ∑ i ∈ range i, -1e-4 ≤ ∑ i ∈ range 5, ∑ i_1 ∈ range i, cro R x i i_1
  have D := F.2.2.2.2.1
  --> D : (∑ a ∈ range 5, (∑ i ∈ range 10, |qq (ty a) i| + ZZ (ty a))) / 54 + 2e-2 + 1 / √(2 * Real.pi * WW 200) + lev ≤ 0
  simp only [sum_range_succ,sum_range_zero] at A B C D ⊢
  --> B : (0 + -1e-3 + -1e-3 + -1e-3 + -1e-3 + -1e-3) * eta R x ≤ (0 + DD (ty 0) (‖x - R 0‖ ^ 2) + DD (ty 1) (‖x - R 1‖ ^ 2) + DD (ty 2) (‖x - R 2‖ ^ 2) + DD (ty 3) (‖x - R 3‖ ^ 2) + DD (ty 4) (‖x - R 4‖ ^ 2)) * eta R x
  --> C : 0 + 0 + (0 + -1e-4) + (0 + -1e-4 + -1e-4) + (0 + -1e-4 + -1e-4 + -1e-4) + (0 + -1e-4 + -1e-4 + -1e-4 + -1e-4) ≤ 0 + 0 + (0 + cro R x 1 0) + (0 + cro R x 2 0 + cro R x 2 1) + (0 + cro R x 3 0 + cro R x 3 1 + cro R x 3 2) + (0 + cro R x 4 0 + cro R x 4 1 + cro R x 4 2 + cro R x 4 3)
  --> ⊢ (long)
  linarith
lemma good (F : Tr.Facts) (g : Geo R) (x) : Good R x := by
  by_cases h : ∀ a < 5, 54 ≤ ‖x-R a‖
  --> h : ∀ a < 5, 54 ≤ ‖x - R a‖
  · exact far F h
  --> h : ¬∀ a < 5, 54 ≤ ‖x - R a‖
  push Not at h
  --> h : ∃ a < 5, ‖x - R a‖ < 54
  obtain ⟨b,hb,h⟩ := h
  --> b : ℕ;  hb : b < 5;  h : ‖x - R b‖ < 54
  refine chk_ok g 200 (fun _ q hq k => chk_ok g 100 (fun h => absurd h (lt_irrefl _)) _ _ _ _ _ _ k (F.2.2.2.2.2.2.2.1 q hq)) _ _ _ _ _ _ (fun a ha => ?_) F.1
  --> a : ℕ;  ha : a < 5  ⊢ In ‖x - R a‖ (sel a 524286 524286 524286 524286 524286)
  simp only [sel,ite_self]
  --> ⊢ In ‖x - R a‖ 524286
  have : ix ‖x-R a‖ < 2097152 := (Nat.floor_lt (by positivity)).2 (by push_cast; /-> ⊢ ‖x - R a‖ * 32768 < 2097152 -/ linarith [(tri x (R a) (R b)).2,(g.d ha hb).2,F.2.2.2.2.2.1 a ha b hb])
  have hN := F.2.2.2.2.2.2.1
  --> hN : NN = 262144
  exact In.root hN 524286 (ix ‖x-R a‖/8) (by omega) (by omega) (.lf _ (by omega) fun t => enc_leaf t (norm_nonneg _))
end
end My
end
end

-- Module Ra
def Ra.Facts : Prop :=
  (∀ «t» : ℕ, «t» < (3 : ℕ) → (∀ «l» : ℕ, «l» < (2 : ℕ) → (∀ «i» : ℕ, «i» < ((8 : ℕ) * (Numerics.«MM» «t»)) → ((«i» = (0 : ℕ)) ∨ (Numerics.psd (6 : ℕ) fun «a» «b» : ℕ => (if («a» < «b») then ((Numerics.«QE» «t» «l» «i» «a» «b» (1 : ℝ)) - (Numerics.«QE» «t» «l» «i» «a» «b» (-(1 : ℝ)))) else (if («a» = «b») then ((2 : ℝ) * (Numerics.«QE» «t» «l» «i» «a» «b» (0 : ℝ))) else (0 : ℝ)))))))) ∧
  (∀ «t» : ℕ, «t» < (3 : ℕ) → (∀ «l» : ℕ, «l» < (2 : ℕ) → (Numerics.psd (3 : ℕ) fun «a» «b» : ℕ => ((Numerics.«PE» «t» «l» «a» «b» (1 : ℝ)) - (Numerics.«PE» «t» «l» «a» «b» (-(1 : ℝ))))))) ∧
  (∀ «t» : ℕ, «t» < (3 : ℕ) → ((0.01 : ℝ) ≤ (Numerics.«thl» «t» (0 : ℕ)))) ∧
  True
section
noncomputable section
namespace My
open QM Numerics Finset
lemma mvt {f : ℝ → ℝ} (c : Continuous f) {a b : ℝ} (h : b-a = 1/32768) : ∃ x, Iv x a b ∧ ∫ r in a..b, f r = f x/32768 := by
  have d (x) := (c.integral_hasStrictDerivAt a x).hasDerivAt
  --> d : ∀ (x : ℝ), HasDerivAt (fun u => ∫ (x : ℝ) in a..u, f x) (f x) x
  obtain ⟨x,m,e⟩ := exists_hasDerivAt_eq_slope _ f (show a < b by linarith) (fun x _ => (d x).continuousAt.continuousWithinAt) (fun x _ => d x)
  --> x : ℝ;  m : x ∈ Set.Ioo a b;  e : f x = ((∫ (x : ℝ) in a..b, f x) - ∫ (x : ℝ) in a..a, f x) / (b - a)
  exact ⟨x,⟨m.1.le,m.2.le⟩,by rw [e,h]; /-> ⊢ ∫ (r : ℝ) in a..b, f r = ((∫ (x : ℝ) in a..b, f x) - ∫ (x : ℝ) in a..a, f x) / (1 / 32768) / 32768 -/ simp⟩
section
variable {R : ℝ → ℝ} (T : Test R)
include T
lemma dR (x) : HasDerivAt R (deriv R x) x := (T.smooth.differentiable (by simp) x).hasDerivAt
lemma tD : Test (deriv R) := ⟨T.smooth.iterate_deriv 1,T.compact.deriv⟩
lemma osc {a b x : ℝ} (h : b-a = 1/32768) (m : Iv x a b) : 32768*(R b-R x)^2 ≤ ∫ r in a..b, deriv R r^2 := by
  have c := (tD T).smooth.continuous
  --> c : Continuous (deriv R)
  have p : ∫ r in x..b, deriv R r^2 ≤ ∫ r in a..b, deriv R r^2 := intervalIntegral.integral_mono_interval m.1 m.2 le_rfl (.of_forall fun _ => sq_nonneg _) ((c.pow 2).intervalIntegrable _ _)
  obtain ⟨k,hk⟩ : ∃ k, k = 32768*(R b-R x) := ⟨_,rfl⟩
  have d (r) : HasDerivAt (fun r => 2*k*R r-k^2*r) (2*k*deriv R r-k^2*1) r := ((dR T r).const_mul _).sub ((hasDerivAt_id r).const_mul _)
  have q := intervalIntegral.sub_le_integral_of_hasDeriv_right_of_le (φ := fun r => deriv R r^2) m.2 (fun r _ => (d r).continuousAt.continuousWithinAt) (fun r _ => (d r).hasDerivWithinAt) (c.pow 2).integrableOn_Icc (fun r _ => by nlinarith [sq_nonneg (deriv R r-k)])
  --> q : 2 * k * R b - k ^ 2 * b - (2 * k * R x - k ^ 2 * x) ≤ ∫ (y : ℝ) in x..b, deriv R y ^ 2
  have := mul_le_mul_of_nonneg_left (show b-x ≤ 1/32768 by linarith [m.1]) (sq_nonneg k)
  --> this : k ^ 2 * (b - x) ≤ k ^ 2 * (1 / 32768)
  subst hk; linarith
end
def den (t l : ℕ) (R : ℝ → ℝ) (r : ℝ) := th t (r^2)*((r^2*deriv R r^2+l*(l+1)*R r^2)/2)+r^2*UU t r*R r^2
lemma st_s (f M) : Slow (st f M) := .of_bounded (by fun_prop) _ (st_bd _ _)
lemma rU (t r) : r^2*UU t r = st (fun i => |BB t (i/8)|) (8*MM t) r*r^2 - st (fun _ => ZZ t) (8*MM t) r*r := by
  unfold UU; by_cases h : r = 0
  --> h : r = 0
  --> ⊢ r ^ 2 * (… - st (fun x => ZZ t) (8 * MM t) r * (1 / r)) = st (fun i => |BB t (i / 8)|) (8 * MM t) r * r ^ 2 - st (fun x => ZZ t) (8 * MM t) r * r
  · simp [h]
  --> h : ¬r = 0
  --> ⊢ r ^ 2 * (… - st (fun x => ZZ t) (8 * MM t) r * (1 / r)) = st (fun i => |BB t (i / 8)|) (8 * MM t) r * r ^ 2 - st (fun x => ZZ t) (8 * MM t) r * r
  · field_simp
lemma stI (f M) {g : ℝ → ℝ} (h : Integrable g) : Integrable fun r => st f M r*g r := h.bdd_mul (st_meas f M).aestronglyMeasurable (.of_forall (st_bd f M))
lemma den_int (t l) {R : ℝ → ℝ} (T : Test R) : Integrable (den t l R) := by
  have a : Slow fun r : ℝ => th t (r^2) := .of_bounded (by unfold th; fun_prop) 1 fun _ => by rw [abs_of_pos (th_pos _ _)]; /-> x✝ : ℝ  ⊢ th t (x✝ ^ 2) ≤ 1 -/ exact th_le _ (sq_nonneg _)
  have k (A B C D : ℝ → ℝ) (a : Slow A) (b : Slow B) (c : Slow C) (d : Test D) : Integrable fun r => A r*((r^2*D r^2+l*(l+1)*R r^2)/2)+(B r*r^2-C r*r)*R r^2 := by fun_prop
  unfold den; simp only [rU]; /-> ⊢ Integrable (fun r => th t (r ^ 2) * ((r ^ 2 * deriv R r ^ 2 + ↑l * (↑l + 1) * R r ^ 2) / 2) + (st (fun i => |BB t (i / 8)|) (8 * MM t) r * r ^ 2 - st (fun x => ZZ t) (8 * MM t) r * r) * R r ^ 2) volume -/ exact k _ _ _ _ a (st_s _ _) (st_s _ _) (tD T)
lemma ix_eq {i : ℕ} {r : ℝ} (h : r ∈ Set.Ioo (i/32768 : ℝ) ((i+1)/32768)) : ix r = i :=
  Nat.floor_eq_on_Ico i _ ⟨by linarith [h.1], by linarith [h.2]⟩
lemma st_out (f) {M : ℕ} {r : ℝ} (h : M/32768 ≤ r) : st f M r = 0 := if_neg (not_lt.2 (Nat.le_floor (by linarith)))
def II (t l b : ℕ) (R : ℝ → ℝ) (x : ℝ) := (1-(l:ℝ))*∫ r in 0..x, st (GG t b) (cut t b) r*R r
lemma II_s (t l b) (i : ℕ) {R : ℝ → ℝ} (T : Test R) : II t l b R ((i+1)/32768) = II t l b R (i/32768) + GC t l b i*∫ r in (i/32768:ℝ)..(i+1)/32768, R r := by
  have k := stI (GG t b) (cut t b) T.integrable
  --> k : Integrable (fun r => st (GG t b) (cut t b) r * R r) volume
  unfold II GC
  --> ⊢ (1 - ↑l) * ∫ (r : ℝ) in 0..(↑i + 1) / 32768, st (GG t b) (cut t b) r * R r = ((1 - ↑l) * ∫ (r : ℝ) in 0..↑i / 32768, st (GG t b) (cut t b) r * R r) + ((1 - ↑l) * if i < cut t b then GG t b i else 0) * …
  rw [← intervalIntegral.integral_add_adjacent_intervals (b := i/32768) k.intervalIntegrable k.intervalIntegrable, mul_add, mul_assoc]
  --> ⊢ ((1 - ↑l) * ∫ (x : ℝ) in 0..↑i / 32768, st (GG t b) (cut t b) x * R x) + (1 - ↑l) * ∫ (x : ℝ) in ↑i / 32768..(↑i + 1) / 32768, st (GG t b) (cut t b) x * R x = … + (1 - ↑l) * ((if i < cut t b then GG t b i else 0) * …)
  congr 2
  --> ⊢ ∫ (x : ℝ) in ↑i / 32768..(↑i + 1) / 32768, st (GG t b) (cut t b) x * R x = (if i < cut t b then GG t b i else 0) * ∫ (r : ℝ) in ↑i / 32768..(↑i + 1) / 32768, R r
  rw [← intervalIntegral.integral_const_mul]
  --> ⊢ … = ∫ (x : ℝ) in ↑i / 32768..(↑i + 1) / 32768, … * R x
  simp only [intervalIntegral.integral_of_le (show (i/32768:ℝ) ≤ (i+1)/32768 by linarith), integral_Ioc_eq_integral_Ioo]
  --> ⊢ ∫ (x : ℝ) in Set.Ioo (↑i / 32768) ((↑i + 1) / 32768), st (GG t b) (cut t b) x * R x ∂volume = ∫ (x : ℝ) in Set.Ioo (↑i / 32768) ((↑i + 1) / 32768), … ∂volume
  exact setIntegral_congr_fun measurableSet_Ioo fun r h => by simp only [st, ix_eq h]
lemma QF_pos {t l i} (h : psd 6 fun a b => if a < b then QE t l i a b 1-QE t l i a b (-1) else if a = b then 2*QE t l i a b 0 else 0) (x y z d e f) : 0 ≤ QF t l i x y z d e f := by
  have := h fun i => [x,y,z,d,e,f].getD i 0
  --> this : 0 ≤ ∑ i_1 ∈ range 6, ∑ j ∈ range 6, [x, y, z, d, e, f].getD i_1 0 * (fun a b => if a < b then QE t l i a b 1 - QE t l i a b (-1) else if a = b then 2 * QE t l i a b 0 else 0) i_1 j * [x, y, z, d, e, f].getD j 0
  simp [sum_range_succ, QE, ee] at this
  unfold QF Phi at *
  linarith
lemma march (F : Ra.Facts) {t l} (ht : t < 3) (hl : l < 2) {R : ℝ → ℝ} (T : Test R) (i : ℕ) (h1 : 1 ≤ i) : i ≤ 8*MM t →
    Phi t l i (R (i/32768)) (II t l 0 R (i/32768)) (II t l 1 R (i/32768)) ≤ ∫ r in (0:ℝ)..i/32768, den t l R r := by
  have c := T.smooth.continuous
  --> c : Continuous R
  have c' := (tD T).smooth.continuous
  --> c' : Continuous (deriv R)
  have I := den_int t l T
  --> I : Integrable (den t l R) volume
  obtain ⟨z0,z4⟩ := ZZ_iv t
  --> z0 : 0 ≤ ZZ t;  z4 : ZZ t ≤ 4
  induction i, h1 using Nat.le_induction with
  | base =>
    --> ⊢ 1 ≤ 8 * MM t → Phi t l 1 (R (↑1 / 32768)) (II t l 0 R (↑1 / 32768)) (II t l 1 R (↑1 / 32768)) ≤ ∫ (r : ℝ) in 0..↑1 / 32768, den t l R r
    intro hi
    --> hi : 1 ≤ 8 * MM t
    have z (b) : II t l b R (1/32768) = 0 := by
      have := II_s t l b 0 T
      --> this : II t l b R ((↑0 + 1) / 32768) = II t l b R (↑0 / 32768) + GC t l b 0 * ∫ (r : ℝ) in ↑0 / 32768..(↑0 + 1) / 32768, R r
      simp only [Nat.cast_zero, zero_add] at this
      --> this : II t l b R (1 / 32768) = II t l b R (0 / 32768) + GC t l b 0 * ∫ (r : ℝ) in 0 / 32768..1 / 32768, R r
      rw [this]; /-> ⊢ II t l b R (0 / 32768) + GC t l b 0 * ∫ (r : ℝ) in 0 / 32768..1 / 32768, R r = 0 -/ simp [II, GC, GG]
    have d (r) : HasDerivAt (fun r => -ZZ t*(r*R r)^2) (-ZZ t*(2*(r*R r)*(R r+r*deriv R r))) r :=
      ((((hasDerivAt_id' r).mul (dR T r)).pow 2).const_mul _).congr_deriv (by simp)
    have q := intervalIntegral.sub_le_integral_of_hasDeriv_right_of_le (show (0:ℝ) ≤ 1/32768 by norm_num) (fun r _ => (d r).continuousAt.continuousWithinAt) (fun r _ => (d r).hasDerivWithinAt) I.integrableOn (fun r h => by
      --> r : ℝ;  h : r ∈ Set.Ioo 0 (1 / 32768)
      --> ⊢ -ZZ t * (2 * (r * R r) * (R r + r * deriv R r)) ≤ den t l R r
      have e : ix r = 0 := ix_eq (by simpa using h)
      obtain ⟨r0,r1⟩ := h
      --> r0 : 0 < r;  r1 : r < 1 / 32768
      have p : 0.01 ≤ th t (r^2) := (F.2.2.1 t ht).trans (th_anti t (sq_nonneg _) (by push_cast; /-> ⊢ r ^ 2 ≤ ((0 + 1) / 32768) ^ 2 -/ nlinarith))
      have := th_pos t (r^2)
      --> this : 0 < th t (r ^ 2)
      simp only [den, rU, st, e, if_pos (show 0 < 8*MM t from hi)]
      --> ⊢ … ≤ th t (r ^ 2) * ((r ^ 2 * deriv R r ^ 2 + ↑l * (↑l + 1) * R r ^ 2) / 2) + (|BB t (0 / 8)| * r ^ 2 - ZZ t * r) * R r ^ 2
      have a : 0 ≤ th t (r^2)*(l*(l+1)*R r^2)+ 2*|BB t (0/8)| *r^2*R r^2 := by positivity
      have b := mul_le_mul_of_nonneg_right p (sq_nonneg (r*deriv R r))
      --> b : 1e-2 * (r * deriv R r) ^ 2 ≤ th t (r ^ 2) * (r * deriv R r) ^ 2
      have k : 0 ≤ ZZ t*r*R r^2*(1-200*ZZ t*r) := mul_nonneg (by positivity) (by nlinarith only [z0,z4,r0,r1])
      linarith [sq_nonneg (r*(deriv R r+200*ZZ t*R r))])
    --> q : -ZZ t * (1 / 32768 * R (1 / 32768)) ^ 2 - -ZZ t * (0 * R 0) ^ 2 ≤ ∫ (y : ℝ) in 0..1 / 32768, den t l R y
    simp only [Nat.cast_one, z, Phi, if_true]
    --> ⊢ -ZZ t / ↑(32768 ^ 2) * R (1 / 32768) * R (1 / 32768) + ric t l 1 1 * R (1 / 32768) * 0 + ric t l 2 1 * R (1 / 32768) * 0 + ric t l 3 1 * 0 * 0 + ric t l 4 1 * 0 * 0 + ric t l 5 1 * 0 * 0 ≤ ∫ (r : ℝ) in 0..1 / 32768, den t l R r
    push_cast; /-> ⊢ -ZZ t / 1073741824 * R (1 / 32768) * R (1 / 32768) + ric t l 1 1 * R (1 / 32768) * 0 + ric t l 2 1 * R (1 / 32768) * 0 + ric t l 3 1 * 0 * 0 + ric t l 4 1 * 0 * 0 + ric t l 5 1 * 0 * 0 ≤ … -/ linarith
  | succ i h1 ih =>
    --> ih : i ≤ 8 * MM t → Phi t l i (R (↑i / 32768)) (II t l 0 R (↑i / 32768)) (II t l 1 R (↑i / 32768)) ≤ ∫ (r : ℝ) in 0..↑i / 32768, den t l R r
    --> ⊢ i + 1 ≤ 8 * MM t → Phi t l (i + 1) (R (↑(i + 1) / 32768)) (II t l 0 R (↑(i + 1) / 32768)) (II t l 1 R (↑(i + 1) / 32768)) ≤ ∫ (r : ℝ) in 0..↑(i + 1) / 32768, den t l R r
    intro hi
    --> hi : i + 1 ≤ 8 * MM t
    have ih := ih (by omega)
    --> ih : Phi t l i (R (↑i / 32768)) (II t l 0 R (↑i / 32768)) (II t l 1 R (↑i / 32768)) ≤ ∫ (r : ℝ) in 0..↑i / 32768, den t l R r
    push_cast
    --> ⊢ Phi t l (i + 1) (R ((↑i + 1) / 32768)) (II t l 0 R ((↑i + 1) / 32768)) (II t l 1 R ((↑i + 1) / 32768)) ≤ ∫ (r : ℝ) in 0..(↑i + 1) / 32768, den t l R r
    rw [II_s _ _ _ _ T, II_s _ _ _ _ T, ← intervalIntegral.integral_add_adjacent_intervals (a := 0) (b := i/32768) I.intervalIntegrable I.intervalIntegrable]
    --> ⊢ Phi t l (i + 1) (R ((↑i + 1) / 32768)) (II t l 0 R (↑i / 32768) + GC t l 0 i * ∫ (r : ℝ) in ↑i / 32768..(↑i + 1) / 32768, R r) (II t l 1 R (↑i / 32768) + GC t l 1 i * ∫ (r : ℝ) in ↑i / 32768..(↑i + 1) / 32768, R r) ≤ (∫ (x : ℝ) in 0..↑i / 32768, den t l R x) + ∫ (x : ℝ) in ↑i / 32768..(↑i + 1) / 32768, den t l R x
    have h : ((i:ℝ)+1)/32768-i/32768 = 1/32768 := by ring
    have le : (i/32768:ℝ) ≤ (i+1)/32768 := by linarith
    obtain ⟨x,hx,ex⟩ := mvt c h
    --> x : ℝ;  hx : Iv x (↑i / 32768) ((↑i + 1) / 32768)
    --> ex : ∫ (r : ℝ) in ↑i / 32768..(↑i + 1) / 32768, R r = R x / 32768
    obtain ⟨y,hy,ey⟩ := mvt (f := fun r => R r^2) (c.pow 2) h
    --> y : ℝ;  hy : Iv y (↑i / 32768) ((↑i + 1) / 32768)
    --> ey : ∫ (r : ℝ) in ↑i / 32768..(↑i + 1) / 32768, R r ^ 2 = R y ^ 2 / 32768
    have m := intervalIntegral.integral_mono_on_of_le_Ioo (f := fun r => cp t i*deriv R r^2+cq t l i*R r^2) le (Continuous.intervalIntegrable (by fun_prop) _ _) I.intervalIntegrable (fun r h => by
      --> r : ℝ;  h : r ∈ Set.Ioo (↑i / 32768) ((↑i + 1) / 32768)
      --> ⊢ cp t i * deriv R r ^ 2 + cq t l i * R r ^ 2 ≤ den t l R r
      have s := Iv.sq ⟨h.1.le,h.2.le⟩ (by positivity)
      --> s : Iv (r ^ 2) ((↑i / 32768) ^ 2) (((↑i + 1) / 32768) ^ 2)
      have p : thl t i ≤ th t (r^2) := th_anti t (sq_nonneg _) s.2
      have a := mul_le_mul p s.1 (sq_nonneg _) (th_pos _ _).le
      --> a : thl t i * (↑i / 32768) ^ 2 ≤ th t (r ^ 2) * r ^ 2
      have b : cq t l i ≤ th t (r^2)*(l*(l+1))/2+|BB t (i/8)| *r^2-ZZ t*r := by
        have := h.1.le; have := h.2.le
        --> this✝ : ↑i / 32768 ≤ r;  this : r ≤ (↑i + 1) / 32768
        unfold cq; /-> ⊢ thl t i * (↑l * (↑l + 1)) / 2 + |BB t (i / 8)| * (↑i / 32768) ^ 2 - ZZ t * ((↑i + 1) / 32768) ≤ … -/ gcongr
      simp only [den, rU, st, ix_eq h, if_pos (show i < 8*MM t from hi), cp]
      --> ⊢ thl t i * (↑i / 32768) ^ 2 / 2 * deriv R r ^ 2 + cq t l i * R r ^ 2 ≤ th t (r ^ 2) * ((r ^ 2 * deriv R r ^ 2 + ↑l * (↑l + 1) * R r ^ 2) / 2) + (|BB t (i / 8)| * r ^ 2 - ZZ t * r) * R r ^ 2
      linarith [mul_le_mul_of_nonneg_right a (sq_nonneg (deriv R r)), mul_le_mul_of_nonneg_right b (sq_nonneg (R r))])
    --> m : ∫ (u : ℝ) in ↑i / 32768..(↑i + 1) / 32768, cp t i * deriv R u ^ 2 + cq t l i * R u ^ 2 ≤ ∫ (u : ℝ) in ↑i / 32768..(↑i + 1) / 32768, den t l R u
    rw [intervalIntegral.integral_add (Continuous.intervalIntegrable (by fun_prop) _ _) (Continuous.intervalIntegrable (by fun_prop) _ _), intervalIntegral.integral_const_mul, intervalIntegral.integral_const_mul, ey] at m
    --> m : (cp t i * ∫ (x : ℝ) in ↑i / 32768..(↑i + 1) / 32768, deriv R x ^ 2) + cq t l i * (R y ^ 2 / 32768) ≤ …
    rw [ex]
    --> ⊢ Phi t l (i + 1) (R ((↑i + 1) / 32768)) (II t l 0 R (↑i / 32768) + GC t l 0 i * (R x / 32768)) (II t l 1 R (↑i / 32768) + GC t l 1 i * (R x / 32768)) ≤ …
    have p : 0 ≤ cp t i := by unfold cp thl th; /-> ⊢ 0 ≤ Real.exp (-(kap t 0 ^ 2 + kap t 1 ^ 2 * ((↑i + 1) / 32768) ^ 2 + kap t 2 ^ 2 * (((↑i + 1) / 32768) ^ 2) ^ 2 + kap t 3 ^ 2 * (((↑i + 1) / 32768) ^ 2) ^ 3)) * (↑i / 32768) ^ 2 / 2 -/ positivity
    have o {x} (hx) := mul_le_mul_of_nonneg_left (osc T (x := x) h hx) p
    --> o : ∀ {x : ℝ}, Iv x (↑i / 32768) ((↑i + 1) / 32768) → cp t i * (32768 * (R ((↑i + 1) / 32768) - R x) ^ 2) ≤ cp t i * ∫ (r : ℝ) in ↑i / 32768..(↑i + 1) / 32768, deriv R r ^ 2
    set X := R ((i+1)/32768)
    --> ⊢ Phi t l (i + 1) X … … ≤ …
    have q := QF_pos ((F.1 t ht l hl i hi).resolve_left (by omega)) X (II t l 0 R (i/32768)+GC t l 0 i*(R x/32768)) (II t l 1 R (i/32768)+GC t l 1 i*(R x/32768)) (X-R (i/32768)) (X-R x) (X-R y)
    --> q : 0 ≤ QF t l i X (II t l 0 R (↑i / 32768) + GC t l 0 i * (R x / 32768)) (II t l 1 R (↑i / 32768) + GC t l 1 i * (R x / 32768)) (X - R (↑i / 32768)) (X - R x) (X - R y)
    simp only [QF, sub_sub_cancel, mul_div_assoc, add_sub_cancel_right] at q
    --> q : 0 ≤ cp t i * 32768 * ((1 - 2 * tau i) * (X - R (↑i / 32768)) * (X - R (↑i / 32768)) + tau i * (X - R x) * (X - R x) + tau i * (X - R y) * (X - R y)) + cq t l i * R y * (R y / 32768) + Phi t l i (R (↑i / 32768)) (II t l 0 R (↑i / 32768)) (II t l 1 R (↑i / 32768)) - Phi t l (i + 1) X … …
    unfold tau at q; /-> q : 0 ≤ cp t i * 32768 * ((1 - 2 * if i < 200 then 4e-3 else 5e-5) * (X - R (↑i / 32768)) * (X - R (↑i / 32768)) + (if i < 200 then 4e-3 else 5e-5) * (X - R x) * (X - R x) + (if i < 200 then 4e-3 else 5e-5) * (X - R y) * (X - R y)) + cq t l i * R y * (R y / 32768) + … - … -/ split_ifs at q <;> linarith [o hx, o hy, o ⟨le_rfl,le⟩]
lemma radial (F : Ra.Facts) {t l} (ht : t < 3) (hl : l < 2) {R : ℝ → ℝ} (T : Test R) :
    0 ≤ radialEnergy (fun r => th t (r^2)) (UU t) l R + ∑ b ∈ range 2, |lam t b| *((1-(l:ℝ))*∫ r in Set.Ioi 0, st (GG t b) (cut t b) r*R r)^2 := by
  have m := march F ht hl T (8*MM t) (by unfold MM; split_ifs <;> omega) le_rfl
  --> m : Phi t l (8 * MM t) (R (↑(8 * MM t) / 32768)) (II t l 0 R (↑(8 * MM t) / 32768)) (II t l 1 R (↑(8 * MM t) / 32768)) ≤ ∫ (r : ℝ) in 0..↑(8 * MM t) / 32768, den t l R r
  set X : ℝ := (8*MM t:ℕ)/32768
  have X0 : 0 ≤ X := by positivity
  have e (b) : (1-(l:ℝ))*∫ r in Set.Ioi 0, st (GG t b) (cut t b) r*R r = II t l b R X := by
    rw [II, intervalIntegral.integral_of_le X0]; congr 1
    --> ⊢ … = ∫ (x : ℝ) in Set.Ioc 0 X, st (GG t b) (cut t b) x * R x ∂volume
    refine setIntegral_eq_of_subset_of_forall_diff_eq_zero measurableSet_Ioi Set.Ioc_subset_Ioi_self fun r h => ?_
    --> r : ℝ;  h : r ∈ Set.Ioi 0 \ Set.Ioc 0 X  ⊢ st (GG t b) (cut t b) r * R r = 0
    have a : X ≤ r := le_of_not_ge fun k => h.2 ⟨h.1,k⟩
    have : cut t b ≤ 8*MM t := by unfold cut MM; /-> ⊢ (if b = 1 then 8 * if t = 0 then 9216 else if t = 1 then 11264 else 6144 else if t < 2 then 71400 else 0) ≤ 8 * if t = 0 then 9216 else if t = 1 then 11264 else 6144 -/ split_ifs <;> omega
    rw [st_out _ (le_trans (by unfold X; gcongr) a), zero_mul]
  have I := den_int t l T
  --> I : Integrable (den t l R) volume
  have s := intervalIntegral.integral_interval_add_Ioi (a := 0) (b := X) I.integrableOn I.integrableOn
  --> s : (∫ (x : ℝ) in 0..X, den t l R x) + ∫ (x : ℝ) in Set.Ioi X, den t l R x ∂volume = ∫ (x : ℝ) in Set.Ioi 0, den t l R x ∂volume
  have p : 0 ≤ ∫ r in Set.Ioi X, den t l R r := setIntegral_nonneg measurableSet_Ioi fun r h => by
    --> r : ℝ;  h : r ∈ Set.Ioi X  ⊢ 0 ≤ den t l R r
    simp only [den, UU, st_out _ (le_of_lt h), zero_mul, sub_zero, th]; /-> ⊢ 0 ≤ Real.exp (-(kap t 0 ^ 2 + kap t 1 ^ 2 * r ^ 2 + kap t 2 ^ 2 * (r ^ 2) ^ 2 + kap t 3 ^ 2 * (r ^ 2) ^ 3)) * ((r ^ 2 * deriv R r ^ 2 + ↑l * (↑l + 1) * R r ^ 2) / 2) + r ^ 2 * 0 * R r ^ 2 -/ positivity
  have q := F.2.1 t ht l hl fun i => [R X,II t l 0 R X,II t l 1 R X].getD i 0
  --> q : 0 ≤ ∑ i ∈ range 3, ∑ j ∈ range 3, [R X, II t l 0 R X, II t l 1 R X].getD i 0 * (fun a b => PE t l a b 1 - PE t l a b (-1)) i j * [R X, II t l 0 R X, II t l 1 R X].getD j 0
  change 0 ≤ (∫ r in Set.Ioi 0, den t l R r)+_
  --> ⊢ 0 ≤ (∫ (r : ℝ) in Set.Ioi 0, den t l R r) + …
  simp only [e, sum_range_succ, sum_range_zero]
  --> ⊢ 0 ≤ (∫ (r : ℝ) in Set.Ioi 0, den t l R r) + (0 + |lam t 0| * II t l 0 R X ^ 2 + |lam t 1| * II t l 1 R X ^ 2)
  simp [sum_range_succ, PE, ee] at q
  unfold Phi at m q
  --> m : (if 8 * MM t = 1 then -ZZ t / ↑(32768 ^ 2) else ric t l 0 (8 * MM t)) * R X * R X + ric t l 1 (8 * MM t) * R X * II t l 0 R X + ric t l 2 (8 * MM t) * R X * II t l 1 R X + ric t l 3 (8 * MM t) * II t l 0 R X * II t l 0 R X + ric t l 4 (8 * MM t) * II t l 0 R X * II t l 1 R X + ric t l 5 (8 * MM t) * II t l 1 R X * II t l 1 R X ≤ ∫ (r : ℝ) in 0..X, den t l R r
  linarith
def orb (t b : ℕ) (c x : Space) := timesHarmonic (fun r => st (GG t b) (cut t b) r/r^2) 0 0 (x-c)
lemma orb_eq (t b c x) : orb t b c x = st (GG t b) (cut t b) ‖x-c‖/‖x-c‖^2*√(1/(4*Real.pi)) := by
  unfold orb timesHarmonic; congr 1
  --> ⊢ solidHarmonic 0 0 (‖x - c‖⁻¹ • (x - c)) = √(1 / (4 * Real.pi))
  simp [solidHarmonic, legendreFactor]
lemma orb_le (t b c x) : |orb t b c x| ≤ |gs (3+3*b+t) 0 (‖x-c‖^2)| := by
  rw [orb_eq, st]; split_ifs
  swap; /-> h✝ : ¬ix ‖x - c‖ < cut t b  ⊢ |0 / ‖x - c‖ ^ 2 * √(1 / (4 * Real.pi))| ≤ |gs (3 + 3 * b + t) 0 (‖x - c‖ ^ 2)| -/ simp
  --> h✝ : ix ‖x - c‖ < cut t b
  --> ⊢ |GG t b (ix ‖x - c‖) / ‖x - c‖ ^ 2 * √(1 / (4 * Real.pi))| ≤ |gs (3 + 3 * b + t) 0 (‖x - c‖ ^ 2)|
  have s := (flo 32768 (norm_nonneg (x-c))).sq (by positivity)
  --> s : Iv (‖x - c‖ ^ 2) ((↑⌊‖x - c‖ * 32768⌋₊ / 32768) ^ 2) (((↑⌊‖x - c‖ * 32768⌋₊ + 1) / 32768) ^ 2)
  rw [GG, div_mul_eq_mul_div, div_mul_cancel₀ _ (by positivity), abs_of_nonneg (by positivity)]
  --> ⊢ max 0 (glo (3 + 3 * b + t) 0 ((↑(ix ‖x - c‖) / 32768) ^ 2) (((↑(ix ‖x - c‖) + 1) / 32768) ^ 2)) * (↑(ix ‖x - c‖) / 32768) ^ 2 / ‖x - c‖ ^ 2 ≤ …
  exact div_le_of_le_mul₀ (sq_nonneg _) (abs_nonneg _) (mul_le_mul (max_le (abs_nonneg _) ((s.gs _ _).1.trans (le_abs_self _))) s.1 (sq_nonneg _) (abs_nonneg _))
lemma atom (F : Ra.Facts) {t} (ht : t < 3) (c : Space) {u} (T : Test u) (o : ∀ b < 2, Rapid (orb t b c)) :
    0 ≤ (∫ x, th t (‖x-c‖^2)*(gradSq u x/2)+UU t ‖x-c‖*u x^2)+∑ b ∈ range 2, |lam t b| *(∫ x, orb t b c x*u x)^2 := by
  have li (f M) {g : ℝ → ℝ} (h : Continuous g) : LocallyIntegrable fun r => st f M r*g r := locallyIntegrable_iff.2 fun K k =>
    Integrable.bdd_mul (h.continuousOn.integrableOn_compact k) (st_meas f M).aestronglyMeasurable (.of_forall (st_bd f M))
  have s := sum_radialEnergy_le (w := fun r => th t (r^2)) (v := UU t) c 1 T (fun _ _ => (th_pos _ _).le) (Continuous.locallyIntegrable (by unfold th; /-> ⊢ Continuous fun r => Real.exp (-(kap t 0 ^ 2 + kap t 1 ^ 2 * r ^ 2 + kap t 2 ^ 2 * (r ^ 2) ^ 2 + kap t 3 ^ 2 * (r ^ 2) ^ 3)) -/ fun_prop))
    (by simp only [rU]; exact (li _ _ (continuous_pow 2)).sub (li _ _ continuous_id)) (by unfold th; fun_prop) (by unfold UU; fun_prop) (fun R T => by simpa using radial F ht one_lt_two T)
  --> s : ∑ l ∈ range 1, ∑ m ∈ Icc (-↑l) ↑l, radialEnergy (fun r => th t (r ^ 2)) (UU t) l (partialWave c l m u) ≤ ∫ (x : Space), th t (‖x - c‖ ^ 2) * (gradSq u x / 2) + UU t ‖x - c‖ * u x ^ 2
  refine (radial F ht two_pos (test_partialWave T c 0 0)).trans (add_le_add (by simpa using s) (sle fun b hb => le_of_eq ?_))
  --> b : ℕ;  hb : b < 2
  --> ⊢ |lam t b| * ((1 - ↑0) * ∫ (r : ℝ) in Set.Ioi 0, st (GG t b) (cut t b) r * partialWave c 0 0 u r) ^ 2 = …
  have := o b hb
  --> this : Rapid (orb t b c)
  have i : Integrable fun x => orb t b c x*u x := by fun_prop
  unfold orb at i ⊢
  --> i : Integrable (fun x => timesHarmonic (fun r => st (GG t b) (cut t b) r / r ^ 2) 0 0 (x - c) * u x) volume
  --> ⊢ … = |lam t b| * (∫ (x : Space), timesHarmonic (fun r => st (GG t b) (cut t b) r / r ^ 2) 0 0 (x - c) * u x) ^ 2
  rw [integral_timesHarmonic_mul c i, Nat.cast_zero, sub_zero, one_mul]
  --> ⊢ |lam t b| * (∫ (r : ℝ) in Set.Ioi 0, …) ^ 2 = |lam t b| * (∫ (r : ℝ) in Set.Ioi 0, r ^ 2 * (st (GG t b) (cut t b) r / r ^ 2 * partialWave c 0 0 u r)) ^ 2
  congr 2
  --> ⊢ ∫ (r : ℝ) in Set.Ioi 0, … = ∫ (r : ℝ) in Set.Ioi 0, …
  exact setIntegral_congr_fun measurableSet_Ioi fun r (h : 0 < r) => by field_simp
end My
end
end

-- Module Pa
def Pa.Facts : Prop :=
  (∀ «m» : ℕ, «m» < (9 : ℕ) → (∀ «i» : ℕ, «i» < (20 : ℕ) → ((0 : ℝ) < (Numerics.«ga» «m» «i»)))) ∧
  (∀ «t» : ℕ, «t» < (3 : ℕ) → (∀ «n» : ℕ, «n» < (20 : ℕ) → (∀ «i» : ℕ, «i» < (20 : ℕ) → (∀ «j» : ℕ, «j» < (20 : ℕ) → (∀ «k» : ℕ, «k» < (20 : ℕ) → (∀ «l» : ℕ, «l» < (20 : ℕ) → … (the rest restates the numerics in Lean)
section
noncomputable section
namespace My
open QM Numerics Finset
lemma gi {p : ℝ} (h : 0 < p) (c : Space) : ∫ x : Space, Real.exp (-p*‖x-c‖^2) = √(Real.pi/p)^3 := by
  rw [integral_sub_right_eq_self (fun x : Space => Real.exp (-p*‖x‖^2)),GaussianFourier.integral_rexp_neg_mul_sq_norm h,Real.sqrt_eq_rpow,← Real.rpow_natCast,← Real.rpow_mul (by positivity)]
  norm_num
def HI {X} [MeasureSpace X] (f : X → ℝ) (v : ℝ) := Integrable f ∧ ∫ x, f x = v
lemma HI.sum {X} [MeasureSpace X] {n} {f : ℕ → X → ℝ} {v : ℕ → ℝ} (h : ∀ i < n, HI (f i) (v i)) : HI (fun x => ∑ i ∈ range n, f i x) (∑ i ∈ range n, v i) := …  -- left out, as it's much like another proof
lemma HI.cm {X} [MeasureSpace X] {f : X → ℝ} {v} (h : HI f v) (c) : HI (fun x => c*f x) (c*v) := ⟨h.1.const_mul c,by rw [integral_const_mul,h.2]⟩
lemma gh {p : ℝ} (h : 0 < p) (c : Space) : HI (fun x : Space => Real.exp (-p*‖x-c‖^2)) (√(Real.pi/p)^3) := ⟨by fun_prop (disch := assumption),gi h c⟩
lemma gh2 {p q b : ℝ} (h : 0 < q+b ∧ 0 < p+q*b/(q+b)) (c : Space) : HI (fun y : Config 2 => Real.exp (-b*‖y 0-y 1‖^2)*Real.exp (-p*‖y 0-c‖^2)*Real.exp (-q*‖y 1-c‖^2)) (g2 p q b) := by
  let f (y : Space × Space) := Real.exp (-(p+q*b/(q+b))*‖y.1-c‖^2)*Real.exp (-(q+b)*‖y.2-(c+(b/(q+b))•(y.1-c))‖^2)
  have I : Integrable f (volume.prod volume) := by
    refine (integrable_prod_iff (Continuous.aestronglyMeasurable (by unfold f; fun_prop))).2 ⟨.of_forall fun x => ?_,?_⟩
    --> x : Space  ⊢ Integrable (fun y => f (x, y)) volume
    · simp only [f]; /-> ⊢ Integrable (fun y => Real.exp (-(p + q * b / (q + b)) * ‖x - c‖ ^ 2) * Real.exp (-(q + b) * ‖y - (c + (b / (q + b)) • (x - c))‖ ^ 2)) volume -/ exact (gh h.1 _).1.const_mul _
    --> ⊢ Integrable (fun x => ∫ (y : Space), ‖f (x, y)‖) volume
    simp only [f,norm_mul,Real.norm_eq_abs,Real.abs_exp,integral_const_mul,gi h.1]
    --> ⊢ Integrable (fun x => Real.exp (-(p + q * b / (q + b)) * ‖x - c‖ ^ 2) * √(Real.pi / (q + b)) ^ 3) volume
    exact (gh h.2 c).1.mul_const _
  have m := volume_preserving_finTwoArrow Space
  --> m : MeasurePreserving (⇑MeasurableEquiv.finTwoArrow) volume volume
  have k : HI (fun y : Config 2 => f (y 0,y 1)) (g2 p q b) := by
    refine ⟨m.integrable_comp_of_integrable I,(m.integral_comp' f).trans ((integral_prod f I).trans ?_)⟩
    --> ⊢ ∫ (x : Space) (y : Space), f (x, y) = g2 p q b
    simp only [f,integral_const_mul,gi h.1,integral_mul_const,gi h.2,g2]; /-> ⊢ √(Real.pi / (p + q * b / (q + b))) ^ 3 * √(Real.pi / (q + b)) ^ 3 = √(Real.pi / (q + b)) ^ 3 * √(Real.pi / (p + q * b / (q + b))) ^ 3 -/ ring
  convert k using 2 with y
  --> y : Config 2
  --> ⊢ Real.exp (-b * ‖y 0 - y 1‖ ^ 2) * Real.exp (-p * ‖y 0 - c‖ ^ 2) * Real.exp (-q * ‖y 1 - c‖ ^ 2) = f (y 0, y 1)
  simp only [f,← Real.exp_add]; congr 1
  --> ⊢ -b * ‖y 0 - y 1‖ ^ 2 + -p * ‖y 0 - c‖ ^ 2 + -q * ‖y 1 - c‖ ^ 2 = -(p + q * b / (q + b)) * ‖y 0 - c‖ ^ 2 + -(q + b) * ‖y 1 - (c + (b / (q + b)) • (y 0 - c))‖ ^ 2
  have := h.1.ne'
  --> this : q + b ≠ 0
  simp only [EuclideanSpace.real_norm_sq_eq,mul_sum,← sum_add_distrib,PiLp.sub_apply,PiLp.add_apply,PiLp.smul_apply,smul_eq_mul]
  --> ⊢ ∑ x, (-b * ((y 0).ofLp x - (y 1).ofLp x) ^ 2 + -p * ((y 0).ofLp x - c.ofLp x) ^ 2 + -q * ((y 1).ofLp x - c.ofLp x) ^ 2) = ∑ x, (-(p + q * b / (q + b)) * ((y 0).ofLp x - c.ofLp x) ^ 2 + -(q + b) * ((y 1).ofLp x - (c.ofLp x + b / (q + b) * ((y 0).ofLp x - c.ofLp x))) ^ 2)
  refine sum_congr rfl fun i _ => ?_
  --> i : Fin 3;  x✝ : i ∈ univ
  --> ⊢ -b * ((y 0).ofLp i - (y 1).ofLp i) ^ 2 + -p * ((y 0).ofLp i - c.ofLp i) ^ 2 + -q * ((y 1).ofLp i - c.ofLp i) ^ 2 = -(p + q * b / (q + b)) * ((y 0).ofLp i - c.ofLp i) ^ 2 + -(q + b) * ((y 1).ofLp i - (c.ofLp i + b / (q + b) * ((y 0).ofLp i - c.ofLp i))) ^ 2
  field_simp; /-> ⊢ (-(b * ((y 0).ofLp i - (y 1).ofLp i) ^ 2) + -(p * ((y 0).ofLp i - c.ofLp i) ^ 2) + -(q * ((y 1).ofLp i - c.ofLp i) ^ 2)) * (q + b) = -(((y 0).ofLp i - c.ofLp i) ^ 2 * (p * (q + b) + b * q)) + -((y 1).ofLp i * (q + b) - (c.ofLp i * (q + b) + b * ((y 0).ofLp i - c.ofLp i))) ^ 2 -/ ring
lemma gs_sq (m z) : gs m 0 z^2 = ∑ i ∈ range 20, ∑ j ∈ range 20, gc m i*gc m j*Real.exp (-(ga m i+ga m j)*z) := by
  rw [sq,gs,sum_mul_sum]
  --> ⊢ ∑ i ∈ range 20, ∑ j ∈ range 20, gterm m 0 i z * gterm m 0 j z = …
  refine sum_congr rfl fun i _ => sum_congr rfl fun j _ => ?_
  --> i : ℕ;  x✝¹ : i ∈ range 20;  j : ℕ;  x✝ : j ∈ range 20
  --> ⊢ gterm m 0 i z * gterm m 0 j z = gc m i * gc m j * Real.exp (-(ga m i + ga m j) * z)
  simp only [gterm,neg_add,add_mul,Real.exp_add]; /-> ⊢ gc m i * (-ga m i) ^ 0 * Real.exp (-ga m i * z) * (gc m j * (-ga m j) ^ 0 * Real.exp (-ga m j * z)) = gc m i * gc m j * (Real.exp (-ga m i * z) * Real.exp (-ga m j * z)) -/ ring
lemma orb_r (F : Pa.Facts) {t b} (ht : t < 3) (hb : b < 2) (c) : Rapid (orb t b c) := by
  have r : Rapid fun x : Space => gs (3+3*b+t) 0 (‖x-c‖^2) := by
    unfold gs; apply Rapid.sum; intro i hi
    --> i : ℕ;  hi : i ∈ range 20  ⊢ Rapid fun x => gterm (3 + 3 * b + t) 0 i (‖x - c‖ ^ 2)
    have := F.1 (3+3*b+t) (by omega) i (mem_range.1 hi)
    --> this : 0 < ga (3 + 3 * b + t) i
    unfold gterm; /-> ⊢ Rapid fun x => gc (3 + 3 * b + t) i * (-ga (3 + 3 * b + t) i) ^ 0 * Real.exp (-ga (3 + 3 * b + t) i * ‖x - c‖ ^ 2) -/ fun_prop (disch := assumption)
  exact r.abs.mono (by rw [funext (orb_eq t b c)]; fun_prop) (orb_le t b c)
lemma orb_n (F : Pa.Facts) {t b} (ht : t < 3) (hb : b < 2) (c) : ∫ x, orb t b c x^2 ≤ gn (3+3*b+t) := by
  have r := orb_r F ht hb c
  --> r : Rapid (orb t b c)
  have h : HI (fun x : Space => gs (3+3*b+t) 0 (‖x-c‖^2)^2) (gn (3+3*b+t)) := by
    simp only [gs_sq]
    --> ⊢ HI (fun x => ∑ i ∈ range 20, ∑ j ∈ range 20, gc (3 + 3 * b + t) i * gc (3 + 3 * b + t) j * Real.exp (-(ga (3 + 3 * b + t) i + ga (3 + 3 * b + t) j) * ‖x - c‖ ^ 2)) (gn (3 + 3 * b + t))
    exact .sum fun i hi => .sum fun j hj => (gh (add_pos (F.1 _ (by omega) i hi) (F.1 _ (by omega) j hj)) c).cm _
  rw [← h.2]; /-> ⊢ ∫ (x : Space), orb t b c x ^ 2 ≤ ∫ (x : Space), (fun x => gs (3 + 3 * b + t) 0 (‖x - c‖ ^ 2) ^ 2) x -/ exact integral_mono (by fun_prop) h.1 fun x => sq_le_sq.2 (orb_le _ _ _ _)
def maj (t : ℕ) (c : Space) (y : Config 2) := gs 9 0 (‖y 0-y 1‖^2)*(gs (3+t) 0 (‖y 0-c‖^2)^2*gs (3+t) 0 (‖y 1-c‖^2)^2)
lemma maj_i (F : Pa.Facts) {t} (ht : t < 3) (c) : HI (maj t c) (gk (3+t)) := by
  have h : HI _ (gk (3+t)) := .sum fun n hn => .sum fun i hi => .sum fun j hj => .sum fun k hk => .sum fun l hl => (gh2 (F.2.1 t ht n hn i hi j hj k hk l hl) c).cm (gc 9 n*(gc (3+t) i*gc (3+t) j)*(gc (3+t) k*gc (3+t) l))
  --> h : HI (fun x => ∑ i ∈ range 20, ∑ i_1 ∈ range 20, ∑ i_2 ∈ range 20, ∑ i_3 ∈ range 20, ∑ i_4 ∈ range 20, gc 9 i * (gc (3 + t) i_1 * gc (3 + t) i_2) * (gc (3 + t) i_3 * gc (3 + t) i_4) * (Real.exp (-ga 9 i * ‖x 0 - x 1‖ ^ 2) * Real.exp (-(ga (3 + t) i_1 + ga (3 + t) i_2) * ‖x 0 - c‖ ^ 2) * Real.exp (-(ga (3 + t) i_3 + ga (3 + t) i_4) * ‖x 1 - c‖ ^ 2))) (gk (3 + t))
  convert h using 1; ext y
  --> y : Config 2
  --> ⊢ maj t c y = ∑ i ∈ range 20, ∑ i_1 ∈ range 20, ∑ i_2 ∈ range 20, ∑ i_3 ∈ range 20, ∑ i_4 ∈ range 20, gc 9 i * (gc (3 + t) i_1 * gc (3 + t) i_2) * (gc (3 + t) i_3 * gc (3 + t) i_4) * (Real.exp (-ga 9 i * ‖y 0 - y 1‖ ^ 2) * Real.exp (-(ga (3 + t) i_1 + ga (3 + t) i_2) * ‖y 0 - c‖ ^ 2) * Real.exp (-(ga (3 + t) i_3 + ga (3 + t) i_4) * ‖y 1 - c‖ ^ 2))
  rw [maj,gs.eq_1 9,sum_mul]; refine sum_congr rfl fun n _ => ?_
  --> n : ℕ;  x✝ : n ∈ range 20
  --> ⊢ gterm 9 0 n (‖y 0 - y 1‖ ^ 2) * (gs (3 + t) 0 (‖y 0 - c‖ ^ 2) ^ 2 * gs (3 + t) 0 (‖y 1 - c‖ ^ 2) ^ 2) = ∑ i ∈ range 20, ∑ i_1 ∈ range 20, ∑ i_2 ∈ range 20, ∑ i_3 ∈ range 20, gc 9 n * (gc (3 + t) i * gc (3 + t) i_1) * (gc (3 + t) i_2 * gc (3 + t) i_3) * (Real.exp (-ga 9 n * ‖y 0 - y 1‖ ^ 2) * Real.exp (-(ga (3 + t) i + ga (3 + t) i_1) * ‖y 0 - c‖ ^ 2) * Real.exp (-(ga (3 + t) i_2 + ga (3 + t) i_3) * ‖y 1 - c‖ ^ 2))
  rw [gs_sq,gs_sq]
  --> ⊢ gterm 9 0 n (‖y 0 - y 1‖ ^ 2) * ((∑ i ∈ range 20, ∑ j ∈ range 20, gc (3 + t) i * gc (3 + t) j * Real.exp (-(ga (3 + t) i + ga (3 + t) j) * ‖y 0 - c‖ ^ 2)) * ∑ i ∈ range 20, ∑ j ∈ range 20, gc (3 + t) i * gc (3 + t) j * Real.exp (-(ga (3 + t) i + ga (3 + t) j) * ‖y 1 - c‖ ^ 2)) = …
  iterate 2 (rw [sum_mul,mul_sum]; refine sum_congr rfl fun _ _ => ?_)
  --> x✝² : x✝³ ∈ range 20;  x✝ : x✝¹ ∈ range 20
  --> ⊢ gterm 9 0 n (‖y 0 - y 1‖ ^ 2) * (gc (3 + t) x✝³ * gc (3 + t) x✝¹ * Real.exp (-(ga (3 + t) x✝³ + ga (3 + t) x✝¹) * ‖y 0 - c‖ ^ 2) * …) = ∑ i ∈ range 20, ∑ i_1 ∈ range 20, gc 9 n * (gc (3 + t) x✝³ * gc (3 + t) x✝¹) * (gc (3 + t) i * gc (3 + t) i_1) * (… * Real.exp (-(ga (3 + t) x✝³ + ga (3 + t) x✝¹) * ‖y 0 - c‖ ^ 2) * Real.exp (-(ga (3 + t) i + ga (3 + t) i_1) * ‖y 1 - c‖ ^ 2))
  iterate 2 (rw [mul_sum,mul_sum]; refine sum_congr rfl fun _ _ => ?_)
  --> x✝⁶ : x✝⁷ ∈ range 20;  x✝⁴ : x✝⁵ ∈ range 20  ⊢ (long)
  unfold gterm; ring
def Wr (r : ℝ) := 1/r-softCoulomb (1/√1.5) r
lemma Mb (F : Pa.Facts) {r : ℝ} (p : 0 < r) (h : r < 4.36) : 0 < gs 9 0 (r^2) ∧ 1 ≤ gs 9 0 (r^2)*Wr r := by
  have f := flo 16384 p.le
  --> f : Iv r (↑⌊r * 16384⌋₊ / 16384) ((↑⌊r * 16384⌋₊ + 1) / 16384)
  obtain ⟨a,b⟩ := F.2.2.2.1 ⌊r*16384⌋₊ ((Nat.floor_lt (by positivity)).2 (by push_cast; /-> ⊢ r * 16384 < 71500 -/ linarith))
  --> a : 0 < glo 9 0 ((↑⌊r * 16384⌋₊ / 16384) ^ 2) (((↑⌊r * 16384⌋₊ + 1) / 16384) ^ 2)
  --> b : 1 ≤ glo 9 0 ((↑⌊r * 16384⌋₊ / 16384) ^ 2) (((↑⌊r * 16384⌋₊ + 1) / 16384) ^ 2) * ((1 - erf (1 / √1.5 * ((↑⌊r * 16384⌋₊ + 1) / 16384))) / ((↑⌊r * 16384⌋₊ + 1) / 16384))
  have g := ((f.sq (by positivity)).gs 9 0).1
  --> g : glo 9 0 ((↑⌊r * 16384⌋₊ / 16384) ^ 2) (((↑⌊r * 16384⌋₊ + 1) / 16384) ^ 2) ≤ gs 9 0 (r ^ 2)
  refine ⟨a.trans_le g,b.trans ((mul_le_mul_of_nonneg_left ?_ a.le).trans (mul_le_mul_of_nonneg_right g (sub_nonneg.2 (softCoulomb_le _ p))))⟩
  --> ⊢ (1 - erf (1 / √1.5 * ((↑⌊r * 16384⌋₊ + 1) / 16384))) / ((↑⌊r * 16384⌋₊ + 1) / 16384) ≤ Wr r
  have w0 : 0 ≤ Wr r := sub_nonneg.2 (softCoulomb_le _ p)
  rw [div_le_iff₀ (p.trans_le f.2)]
  --> ⊢ 1 - erf (1 / √1.5 * ((↑⌊r * 16384⌋₊ + 1) / 16384)) ≤ Wr r * ((↑⌊r * 16384⌋₊ + 1) / 16384)
  refine le_trans ?_ (mul_le_mul_of_nonneg_left f.2 w0)
  --> ⊢ 1 - erf (1 / √1.5 * ((↑⌊r * 16384⌋₊ + 1) / 16384)) ≤ Wr r * r
  rw [Wr,softCoulomb_eq_erf _ p.ne',← sub_div,div_mul_cancel₀ _ p.ne']
  --> ⊢ 1 - erf (1 / √1.5 * ((↑⌊r * 16384⌋₊ + 1) / 16384)) ≤ 1 - erf (1 / √1.5 * r)
  unfold Numerics.erf
  exact sub_le_sub_left (mul_le_mul_of_nonneg_left (intervalIntegral.integral_mono_interval le_rfl (by positivity) (mul_le_mul_of_nonneg_left f.2 (by positivity)) (.of_forall fun _ => (Real.exp_pos _).le) (Continuous.intervalIntegrable (by fun_prop) _ _)) (by positivity)) _
lemma Mp (F : Pa.Facts) {r : ℝ} (p : 0 < r) : 0 ≤ gs 9 0 (r^2) := by
  rcases lt_or_ge r 4.36 with h|h
  --> h : r < 4.36
  · exact (Mb F p h).1.le
  --> h : 4.36 ≤ r
  have z : 19 ≤ r^2 := by nlinarith
  have e (i) : gterm 9 0 i (r^2) = gterm 9 0 i 19*Real.exp (-ga 9 i*(r^2-19)) := by
    unfold gterm; rw [mul_assoc _ (Real.exp _),← Real.exp_add]; congr 2; /-> ⊢ -ga 9 i * r ^ 2 = -ga 9 i * 19 + -ga 9 i * (r ^ 2 - 19) -/ ring
  refine (mul_nonneg F.2.2.2.2.2.1 (Real.exp_pos (-ga 9 0*(r^2-19))).le).trans ?_
  --> ⊢ (∑ i ∈ range 19, min 0 (gterm 9 0 (i + 1) 19) + gterm 9 0 0 19) * Real.exp (-ga 9 0 * (r ^ 2 - 19)) ≤ gs 9 0 (r ^ 2)
  rw [gs,sum_range_succ' _ 19,add_mul,sum_mul]; simp only [e]
  --> ⊢ ∑ i ∈ range 19, min 0 (gterm 9 0 (i + 1) 19) * Real.exp (-ga 9 0 * (r ^ 2 - 19)) + gterm 9 0 0 19 * Real.exp (-ga 9 0 * (r ^ 2 - 19)) ≤ ∑ x ∈ range 19, gterm 9 0 (x + 1) 19 * Real.exp (-ga 9 (x + 1) * (r ^ 2 - 19)) + gterm 9 0 0 19 * Real.exp (-ga 9 0 * (r ^ 2 - 19))
  refine add_le_add (sle fun i hi => ?_) le_rfl
  --> i : ℕ;  hi : i < 19  ⊢ … ≤ gterm 9 0 (i + 1) 19 * Real.exp (-ga 9 (i + 1) * (r ^ 2 - 19))
  exact (mul_le_mul_of_nonpos_left (Real.exp_le_exp.2 (by nlinarith only [z,F.2.2.2.2.1 i hi])) (min_le_left _ _)).trans (mul_le_mul_of_nonneg_right (min_le_right _ _) (Real.exp_pos _).le)
lemma orb_s {a c x} (h : orb (ty a) 0 c x ≠ 0) : a < 3 ∧ ‖x-c‖ < 2.18 := by
  have k : ix ‖x-c‖ < cut (ty a) 0 := by by_contra k; /-> k : ¬ix ‖x - c‖ < cut (ty a) 0  ⊢ False -/ simp [orb_eq,st,k] at h
  have k : a < 3 ∧ ix ‖x-c‖ < 71400 := by unfold cut ty at k; /-> k : ix ‖x - c‖ < if 0 = 1 then 8 * MM ((a + 1) / 2) else if (a + 1) / 2 < 2 then 71400 else 0 -/ split_ifs at k <;> first | omega | contradiction
  have := Nat.lt_of_floor_lt k.2
  --> this : ‖x - c‖ * 32768 < ↑71400
  exact ⟨k.1,by push_cast at this; /-> this : ‖x - c‖ * 32768 < 71400  ⊢ ‖x - c‖ < 2.18 -/ linarith⟩
lemma pair (F : Pa.Facts) {R} (g : Geo R) {u : Config 2 → ℝ} (T : Test u) :
    ∑ a ∈ range 5, |lam (ty a) 0| *(∫ y, orb (ty a) 0 (R a) (y 0)*orb (ty a) 0 (R a) (y 1)*u y)^2 ≤ ∫ y, Wr ‖y 0-y 1‖*u y^2 := by
  let f (a) (y : Config 2) := orb (ty a) 0 (R a) (y 0)*orb (ty a) 0 (R a) (y 1)
  let m (a) := ∫ y, f a y*u y
  obtain ⟨c,hc⟩ : ∃ c : ℕ → ℝ, ∀ a, c a = |lam (ty a) 0| *m a := ⟨_,fun _ => rfl⟩
  let e (a y) := 2*c a*(f a y*u y)-c a^2*maj (ty a) (R a) y
  have H : ∀ a < 5, HI (e a) (2*c a*m a-c a^2*gk (3+ty a)) := fun a ha => by
    --> a : ℕ;  ha : a < 5  ⊢ HI (e a) (2 * c a * m a - c a ^ 2 * gk (3 + ty a))
    have r := orb_r F (ty_lt ha) two_pos (R a)
    --> r : Rapid (orb (ty a) 0 (R a))
    have i : Integrable fun y => 2*c a*(f a y*u y) := by
      simp only [f]; generalize orb (ty a) 0 (R a) = o at r; /-> o : Space → ℝ;  r : Rapid o  ⊢ Integrable (fun y => 2 * c a * (o (y 0) * o (y 1) * u y)) volume -/ fun_prop
    have j := (maj_i F (ty_lt ha) (R a)).cm (c a^2)
    --> j : HI (fun x => c a ^ 2 * maj (ty a) (R a) x) (c a ^ 2 * gk (3 + ty a))
    exact ⟨i.sub j.1,by simp only [e]; /-> ⊢ ∫ (x : Config 2), 2 * c a * (f a x * u x) - c a ^ 2 * maj (ty a) (R a) x = 2 * c a * m a - c a ^ 2 * gk (3 + ty a) -/ rw [integral_sub i j.1,j.2,integral_const_mul]⟩
  have H := HI.sum H
  --> H : HI (fun x => ∑ i ∈ range 5, e i x) (∑ i ∈ range 5, (2 * c i * m i - c i ^ 2 * gk (3 + ty i)))
  refine le_trans (sle fun a ha => ?_) (H.2.ge.trans (integral_mono_ae H.1 (by unfold Wr; fun_prop) ?_))
  --> a : ℕ;  ha : a < 5  ⊢ … ≤ 2 * c a * m a - c a ^ 2 * gk (3 + ty a)
  · change _*m a^2 ≤ _
    --> ⊢ |lam (ty a) 0| * m a ^ 2 ≤ 2 * c a * m a - c a ^ 2 * gk (3 + ty a)
    rw [hc]; /-> ⊢ |lam (ty a) 0| * m a ^ 2 ≤ 2 * (|lam (ty a) 0| * m a) * m a - (|lam (ty a) 0| * m a) ^ 2 * gk (3 + ty a) -/ linarith [mul_le_mul_of_nonneg_left (F.2.2.1 _ (ty_lt ha)).2 (show 0 ≤ |lam (ty a) 0| *m a^2 by positivity)]
  --> ⊢ (fun x => ∑ i ∈ range 5, e i x) ≤ᵐ[volume] fun y => Wr ‖y 0 - y 1‖ * u y ^ 2
  filter_upwards [ae_distinct] with y hy
  --> y : Config 2;  hy : ∀ (i j : Fin 2), i ≠ j → y i ≠ y j
  --> ⊢ ∑ i ∈ range 5, e i y ≤ Wr ‖y 0 - y 1‖ * u y ^ 2
  have p : 0 < ‖y 0-y 1‖ := norm_sub_pos_iff.2 (hy 0 1 (by decide))
  have M := Mp F p
  --> M : 0 ≤ gs 9 0 (‖y 0 - y 1‖ ^ 2)
  have z (a) (h : f a y = 0) : e a y ≤ 0 := by
    simp only [e,h,zero_mul,mul_zero,sub_nonpos,maj]; /-> ⊢ 0 ≤ c a ^ 2 * (gs 9 0 (‖y 0 - y 1‖ ^ 2) * (gs (3 + ty a) 0 (‖y 0 - R a‖ ^ 2) ^ 2 * gs (3 + ty a) 0 (‖y 1 - R a‖ ^ 2) ^ 2)) -/ positivity
  by_cases k : ∀ a, f a y = 0
  --> k : ∀ (a : ℕ), f a y = 0
  · exact (sum_nonpos fun a _ => z a (k a)).trans (mul_nonneg (sub_nonneg.2 (softCoulomb_le _ p)) (sq_nonneg _))
  --> k : ¬∀ (a : ℕ), f a y = 0
  obtain ⟨a,k⟩ := not_forall.1 k
  --> a : ℕ;  k : ¬f a y = 0
  obtain ⟨ha,a0⟩ := orb_s (left_ne_zero_of_mul k)
  --> ha : a < 3;  a0 : ‖y 0 - R a‖ < 2.18
  obtain ⟨-,a1⟩ := orb_s (right_ne_zero_of_mul k)
  --> a1 : ‖y 1 - R a‖ < 2.18
  rw [← add_sum_erase _ _ (mem_range.2 (show a < 5 by omega))]
  --> ⊢ e a y + ∑ x ∈ (range 5).erase a, e x y ≤ Wr ‖y 0 - y 1‖ * u y ^ 2
  refine (add_le_of_nonpos_right (sum_nonpos fun b hb => z b ?_)).trans ?_
  --> b : ℕ;  hb : b ∈ (range 5).erase a  ⊢ f b y = 0
  · by_contra k
    --> k : ¬f b y = 0  ⊢ False
    obtain ⟨b3,b0⟩ := orb_s (left_ne_zero_of_mul k)
    --> b3 : b < 3;  b0 : ‖y 0 - R b‖ < 2.18
    rw [norm_sub_rev] at a0 b0
    --> a0 : ‖R a - y 0‖ < 2.18;  b0 : ‖R b - y 0‖ < 2.18
    linarith [(F.2.2.2.2.2.2.1 b b3 a ha).resolve_left (ne_of_mem_erase hb),(g.d (a := b) (b := a) (by omega) (by omega)).1,(tri (R b) (R a) (y 0)).2]
  --> ⊢ e a y ≤ Wr ‖y 0 - y 1‖ * u y ^ 2
  obtain ⟨m0,m1⟩ := Mb F p (by linarith [(tri (y 0) (y 1) (R a)).2])
  --> m0 : 0 < gs 9 0 (‖y 0 - y 1‖ ^ 2);  m1 : 1 ≤ gs 9 0 (‖y 0 - y 1‖ ^ 2) * Wr ‖y 0 - y 1‖
  have o (x) : orb (ty a) 0 (R a) x^2 ≤ gs (3+ty a) 0 (‖x-R a‖^2)^2 := sq_le_sq.2 (orb_le _ 0 _ _)
  have l : gs 9 0 (‖y 0-y 1‖^2)*f a y^2 ≤ maj (ty a) (R a) y := by
    simp only [f,mul_pow]; /-> ⊢ gs 9 0 (‖y 0 - y 1‖ ^ 2) * (orb (ty a) 0 (R a) (y 0) ^ 2 * orb (ty a) 0 (R a) (y 1) ^ 2) ≤ maj (ty a) (R a) y -/ exact mul_le_mul_of_nonneg_left (mul_le_mul (o _) (o _) (sq_nonneg _) (sq_nonneg _)) M
  simp only [e]; grw [← l]
  --> ⊢ 2 * c a * (f a y * u y) - c a ^ 2 * (gs 9 0 (‖y 0 - y 1‖ ^ 2) * f a y ^ 2) ≤ Wr ‖y 0 - y 1‖ * u y ^ 2
  refine le_of_mul_le_mul_left ?_ m0
  --> ⊢ gs 9 0 (‖y 0 - y 1‖ ^ 2) * (2 * c a * (f a y * u y) - …) ≤ gs 9 0 (‖y 0 - y 1‖ ^ 2) * (Wr ‖y 0 - y 1‖ * u y ^ 2)
  linarith [sq_nonneg (u y-c a*f a y*gs 9 0 (‖y 0-y 1‖^2)),mul_le_mul_of_nonneg_right m1 (sq_nonneg (u y))]
lemma holes {ψ : Config 11 → ℝ} (P : Pauli 6 ψ) (T : Test ψ) (n : ∫ x, ψ x^2 = 1) {f : Space → ℝ} (r : Rapid f) (h : ∫ x, f x^2 ≤ 1) :
    spinRdm₁ 6 ψ 0 f f+spinRdm₁ 6 ψ 1 f f-1 ≤ spinRdm₂ 6 ψ 1 0 f f f f := by
  obtain ⟨m,a,b⟩ := exists_spinOrbitals (n := 2) (f := fun _ => f) (fun i => i) (by omega) P T.rapid n (fun _ _ => r) (fun x => by
    --> x : ℕ → ℝ
    simp [sum_range_succ,SpinOrbitals.δ,← sq]
    --> ⊢ 0 ≤ x 0 * (1 - ∫ (y : Space), f y ^ 2) * x 0 + x 1 * (1 - ∫ (y : Space), f y ^ 2) * x 1
    nlinarith [mul_nonneg (sub_nonneg.2 h) (sq_nonneg (x 0)),mul_nonneg (sub_nonneg.2 h) (sq_nonneg (x 1))])
  --> m : SpinOrbitals (fun i => i) (spinCount 11 6)
  --> a : ∀ p < 2, ∀ q < 2, p = q → m.γ p q = spinRdm₁ 6 ψ p f f
  --> b : ∀ p < 2, ∀ q < 2, ∀ r < 2, ∀ s < 2, p = r → q = s → m.Γ p q r s = spinRdm₂ 6 ψ p q f f f f
  have q := real_inner_self_nonneg.trans_eq (m.Q 1 0 1 0)
  --> q : 0 ≤ SpinOrbitals.δ 1 1 * SpinOrbitals.δ 0 0 - SpinOrbitals.δ 1 0 * SpinOrbitals.δ 0 1 - SpinOrbitals.δ 1 1 * m.γ 0 0 - SpinOrbitals.δ 0 0 * m.γ 1 1 + SpinOrbitals.δ 1 0 * m.γ 1 0 + SpinOrbitals.δ 0 1 * m.γ 0 1 + m.Γ 1 0 1 0
  rw [← a 0 two_pos 0 two_pos rfl,← a 1 one_lt_two 1 one_lt_two rfl,← b 1 one_lt_two 0 two_pos 1 one_lt_two 0 two_pos rfl rfl]
  --> ⊢ m.γ 0 0 + m.γ 1 1 - 1 ≤ m.Γ 1 0 1 0
  simp [SpinOrbitals.δ] at q; /-> q : 0 ≤ 1 - m.γ 0 0 - m.γ 1 1 + m.Γ 1 0 1 0 -/ linarith
lemma pairs (F : Pa.Facts) {R} (g : Geo R) {ψ : Config 11 → ℝ} (P : Pauli 6 ψ) (T : Test ψ) (n : ∫ x, ψ x^2 = 1) :
    ∑ a ∈ range 5, |lam (ty a) 0| *(spinRdm₁ 6 ψ 0 (orb (ty a) 0 (R a)) (orb (ty a) 0 (R a))+spinRdm₁ 6 ψ 1 (orb (ty a) 0 (R a)) (orb (ty a) 0 (R a))-1) ≤ ∑ i, ∑ j ∈ Iio i, ∫ x, Wr ‖x i-x j‖*ψ x^2 := by
  have r (a) (ha : a < 5) := orb_r F (ty_lt ha) two_pos (R a)
  --> r : ∀ a < 5, Rapid (orb (ty a) 0 (R a))
  have L := lift_pairs (I := range 5) (M := fun a b => if a = b then |lam (ty a) 0| else 0) (f := fun a => orb (ty a) 0 (R a)) (g := fun a => orb (ty a) 0 (R a)) (w := fun y => Wr ‖y 0-y 1‖) 1 0 P T (by unfold Wr; fun_prop) (fun a ha => ⟨r a (mem_range.1 ha),r a (mem_range.1 ha)⟩) (fun u T _ => le_trans (sle fun a ha => by simp [ha,sq]) (pair F g T))
  --> L : ∑ a ∈ range 5, ∑ b ∈ range 5, (if a = b then |lam (ty a) 0| else 0) * spinRdm₂ 6 ψ 1 0 (orb (ty a) 0 (R a)) (orb (ty a) 0 (R a)) (orb (ty b) 0 (R b)) (orb (ty b) 0 (R b)) ≤ ∑ i with spin 6 i = 1, ∑ j with spin 6 j = 0 ∧ j ≠ i, ∫ (x : Config 11), Wr ‖![x i, x j] 0 - ![x i, x j] 1‖ * ψ x ^ 2
  refine le_trans (sle fun a ha => ?_) (L.trans ?_)
  --> a : ℕ;  ha : a < 5
  --> ⊢ … ≤ ∑ b ∈ range 5, (if a = b then |lam (ty a) 0| else 0) * spinRdm₂ 6 ψ 1 0 (orb (ty a) 0 (R a)) (orb (ty a) 0 (R a)) (orb (ty b) 0 (R b)) (orb (ty b) 0 (R b))
  · simp only [ite_mul,zero_mul,sum_ite_eq,mem_range,ha,if_true]
    --> ⊢ … ≤ |lam (ty a) 0| * spinRdm₂ 6 ψ 1 0 (orb (ty a) 0 (R a)) (orb (ty a) 0 (R a)) (orb (ty a) 0 (R a)) (orb (ty a) 0 (R a))
    exact mul_le_mul_of_nonneg_left (holes P T n (r a ha) ((orb_n F (ty_lt ha) two_pos _).trans (F.2.2.1 _ (ty_lt ha)).1)) (abs_nonneg _)
  --> ⊢ ∑ i with spin 6 i = 1, ∑ j with spin 6 j = 0 ∧ j ≠ i, ∫ (x : Config 11), Wr ‖![x i, x j] 0 - ![x i, x j] 1‖ * ψ x ^ 2 ≤ …
  have p (i j : Fin 11) (h : j ∈ Iio i) : 0 ≤ ∫ x, Wr ‖x i-x j‖*ψ x^2 := integral_nonneg_of_ae (by
    --> i j : Fin 11;  h : j ∈ Iio i  ⊢ 0 ≤ᵐ[volume] fun x => Wr ‖x i - x j‖ * ψ x ^ 2
    filter_upwards [ae_distinct] with x hx
    --> x : Config 11;  hx : ∀ (i j : Fin 11), i ≠ j → x i ≠ x j  ⊢ 0 x ≤ Wr ‖x i - x j‖ * ψ x ^ 2
    exact mul_nonneg (sub_nonneg.2 (softCoulomb_le _ (norm_sub_pos_iff.2 (hx i j (mem_Iio.1 h).ne')))) (sq_nonneg _))
  refine le_trans (sum_le_sum fun i hi => ?_) (sum_le_univ_sum_of_nonneg fun i => sum_nonneg (p i))
  --> i : Fin 11;  hi : i ∈ {i | spin 6 i = 1}
  --> ⊢ ∑ j with spin 6 j = 0 ∧ j ≠ i, ∫ (x : Config 11), Wr ‖![x i, x j] 0 - ![x i, x j] 1‖ * ψ x ^ 2 ≤ ∑ j < i, ∫ (x : Config 11), Wr ‖x i - x j‖ * ψ x ^ 2
  refine sum_le_sum_of_subset_of_nonneg (fun j hj => ?_) fun j h _ => p i j h
  --> j : Fin 11;  hj : j ∈ {j | spin 6 j = 0 ∧ j ≠ i}  ⊢ j ∈ Iio i
  simp only [mem_filter_univ,spin,mem_Iio] at hi hj ⊢; /-> hi : i ∈ {i | (if ↑i < 6 then 0 else 1) = 1};  hj : j ∈ {j | (if ↑j < 6 then 0 else 1) = 0 ∧ j ≠ i}  ⊢ j < i -/ grind
lemma JJ_le (a b) {r x y} (h : Iv r x y) (p : 0 ≤ x) : ∑ i ∈ range 10, ∑ j ∈ range 10, qq (ty a) i*qq (ty b) j*sco (VV i+VV j) r ≤ JJ a b x y :=
  sle fun _ _ => sle fun _ _ => ((h.sco p _).cm _).2
def Jf (R : ℕ → Space) (a b : ℕ) := ∑ i ∈ range 10, ∑ j ∈ range 10, qq (ty a) i*qq (ty b) j*sco (VV i+VV j) ‖R a-R b‖
def nuc (R : ℕ → Space) := (List.range 5).map fun a => (ZZ (ty a),R a)
lemma cons (F : Pa.Facts) {R} (g : Geo R) : ∑ a ∈ range 5, ∑ b ∈ range a, pc a b-(∑ a ∈ range 5, JJ a a 0 0)/2 ≤ nuclearRepulsion (nuc R)-(∑ a ∈ range 5, ∑ b ∈ range 5, Jf R a b)/2 := by
  have A : ∀ a < 5, Jf R a a ≤ JJ a a 0 0 := fun a _ => JJ_le a a (by simp [Iv]) le_rfl
  have B : ∀ a < 5, ∀ b < a, pc a b ≤ ZZ (ty a)*ZZ (ty b)/‖R b-R a‖-(Jf R a b+Jf R b a)/2 := fun a ha b hb => by
    --> a : ℕ;  ha : a < 5;  b : ℕ;  hb : b < a
    --> ⊢ pc a b ≤ ZZ (ty a) * ZZ (ty b) / ‖R b - R a‖ - (Jf R a b + Jf R b a) / 2
    have s : Jf R b a = Jf R a b := by
      unfold Jf; rw [sum_comm,norm_sub_rev]
      --> ⊢ ∑ y ∈ range 10, ∑ x ∈ range 10, qq (ty b) x * qq (ty a) y * sco (VV x + VV y) ‖R a - R b‖ = ∑ i ∈ range 10, ∑ j ∈ range 10, qq (ty a) i * qq (ty b) j * sco (VV i + VV j) ‖R a - R b‖
      exact sum_congr rfl fun i _ => sum_congr rfl fun j _ => by rw [add_comm]; /-> i : ℕ;  x✝¹ : i ∈ range 10;  j : ℕ;  x✝ : j ∈ range 10  ⊢ qq (ty b) j * qq (ty a) i * sco (VV i + VV j) ‖R a - R b‖ = … -/ ring
    obtain ⟨d1,d2⟩ := g.d ha (hb.trans ha)
    --> d1 : RR a b - 0.3 ≤ ‖R a - R b‖;  d2 : ‖R a - R b‖ ≤ RR a b + 0.3
    obtain ⟨p,q⟩ := F.2.2.2.2.2.2.2.1 a ha b hb
    --> p : 1 < RR a b
    --> q : ∀ i < 2401, pc a b ≤ ZZ (ty a) * ZZ (ty b) / (RR a b - 0.3 + (↑i + 1) / 4000) - JJ a b (RR a b - 0.3 + ↑i / 4000) (RR a b - 0.3 + (↑i + 1) / 4000)
    obtain ⟨f1,f2⟩ := flo 4000 (sub_nonneg.2 d1)
    --> f1 : ↑⌊(‖R a - R b‖ - (RR a b - 0.3)) * 4000⌋₊ / 4000 ≤ ‖R a - R b‖ - (RR a b - 0.3)
    --> f2 : ‖R a - R b‖ - (RR a b - 0.3) ≤ (↑⌊(‖R a - R b‖ - (RR a b - 0.3)) * 4000⌋₊ + 1) / 4000
    generalize ⌊(‖R a-R b‖-(RR a b-0.3))*4000⌋₊ = i at f1 f2
    --> i : ℕ;  f1 : ↑i / 4000 ≤ ‖R a - R b‖ - (RR a b - 0.3)
    --> f2 : ‖R a - R b‖ - (RR a b - 0.3) ≤ (↑i + 1) / 4000
    rw [s,add_self_div_two,norm_sub_rev]
    --> ⊢ pc a b ≤ ZZ (ty a) * ZZ (ty b) / ‖R a - R b‖ - Jf R a b
    have i0 : (0:ℝ) ≤ i := by positivity
    exact (q i (by exact_mod_cast (by linarith : (i:ℝ) < 2401))).trans (sub_le_sub (div_le_div_of_nonneg_left (mul_nonneg (ZZ_iv _).1 (ZZ_iv _).1) (by linarith) (by linarith)) (JJ_le a b ⟨by linarith,by linarith⟩ (by linarith)))
  have A := sle A
  --> A : ∑ i ∈ range 5, Jf R i i ≤ ∑ i ∈ range 5, JJ i i 0 0
  have B := sle fun a ha => sle (B a ha)
  --> B : ∑ i ∈ range 5, ∑ i_1 ∈ range i, pc i i_1 ≤ ∑ i ∈ range 5, ∑ i_1 ∈ range i, (ZZ (ty i) * ZZ (ty i_1) / ‖R i_1 - R i‖ - (Jf R i i_1 + Jf R i_1 i) / 2)
  simp only [nuc,show List.range 5 = [0,1,2,3,4] from rfl,List.map_cons,List.map_nil,nuclearRepulsion,List.sum_cons,List.sum_nil,sum_range_succ,sum_range_zero] at A B ⊢
  --> A : 0 + Jf R 0 0 + Jf R 1 1 + Jf R 2 2 + Jf R 3 3 + Jf R 4 4 ≤ 0 + JJ 0 0 0 0 + JJ 1 1 0 0 + JJ 2 2 0 0 + JJ 3 3 0 0 + JJ 4 4 0 0
  --> ⊢ (long)
  simp only [div_eq_mul_inv] at B ⊢; linarith
end My
end
end

-- Module Lo
section
noncomputable section
namespace My
open QM Numerics Finset
def Nice (f : Space → ℝ) := Differentiable ℝ f
lemma gs_d (m z) : HasDerivAt (gs m 0) (gs m 1 z) z :=
  HasDerivAt.fun_sum fun i _ => ((((hasDerivAt_id' z).const_mul (-ga m i)).exp).const_mul (gc m i*(-ga m i)^0)).congr_deriv (by unfold gterm; /-> ⊢ gc m i * (-ga m i) ^ 0 * (Real.exp (-ga m i * z) * (-ga m i * 1)) = gc m i * (-ga m i) ^ 1 * Real.exp (-ga m i * z) -/ ring)
lemma th_d (t z) : HasDerivAt (th t) (-tt t z) z :=
  (((((hasDerivAt_id' z).const_mul (kap t 1^2)).const_add (kap t 0^2)).fun_add ((hasDerivAt_pow 2 z).const_mul (kap t 2^2))).fun_add ((hasDerivAt_pow 3 z).const_mul (kap t 3^2))).fun_neg.exp.congr_deriv (by unfold tt th kd; push_cast; /-> ⊢ Real.exp (-(kap t 0 ^ 2 + kap t 1 ^ 2 * z + kap t 2 ^ 2 * z ^ 2 + kap t 3 ^ 2 * z ^ 3)) * -(kap t 1 ^ 2 * 1 + kap t 2 ^ 2 * (2 * z ^ 1) + kap t 3 ^ 2 * (3 * z ^ 2)) = -(Real.exp (-(kap t 0 ^ 2 + kap t 1 ^ 2 * z + kap t 2 ^ 2 * z ^ 2 + kap t 3 ^ 2 * z ^ 3)) * (kap t 1 ^ 2 + 2 * kap t 2 ^ 2 * z + 3 * kap t 3 ^ 2 * z ^ 2)) -/ ring)
lemma nsq (c : Space) : ContDiff ℝ 1 fun x : Space => ‖x-c‖^2 := (contDiff_id.sub contDiff_const).norm_sq ℝ
lemma gs_c (m d) (c : Space) : ContDiff ℝ 1 fun x : Space => gs m d (‖x-c‖^2) := ContDiff.comp (g := gs m d) (by unfold gs gterm; fun_prop) (nsq c)
lemma th_c (t) (c : Space) : ContDiff ℝ 1 fun x : Space => th t (‖x-c‖^2) := ContDiff.comp (g := th t) (by unfold th; fun_prop) (nsq c)
lemma da {f : Space → ℝ} (h : ContDiff ℝ 1 f) {x} : DifferentiableAt ℝ f x := h.differentiable (by simp) x
section
variable (R : ℕ → Space)
def YY (k : Fin 3) (x : Space) := ∑ a ∈ range 5, gs (ty a) 0 (‖x-R a‖^2)*(x k-R a k)
lemma YY_c (k) : ContDiff ℝ 1 (YY R k) := .sum fun a _ => (gs_c _ _ _).mul (by fun_prop)
lemma eta_c : ContDiff ℝ 1 (eta R) := contDiff_const.sub (.sum fun _ _ => th_c _ _)
def Bar (x : Space) := ∑ a ∈ range 5, tt (ty a) (‖x-R a‖^2)*gs (ty a) 0 (‖x-R a‖^2)*‖x-R a‖^2+(∑ a ∈ range 5, DD (ty a) (‖x-R a‖^2))*eta R x+∑ a ∈ range 5, ∑ b ∈ range a, cro R x a b
lemma alg (t s d : ℕ → ℝ) (e : ℝ) (v : ℕ → Space) :
    ∑ a ∈ range 5, t a*s a*‖v a‖^2+(∑ a ∈ range 5, (1.5*s a+‖v a‖^2*d a-s a*s a*‖v a‖^2/2))*e+∑ a ∈ range 5, ∑ b ∈ range a, (t a*s b+t b*s a-e*(s a*s b))*inner ℝ (v a) (v b) =
    ∑ k, ((∑ a ∈ range 5, 2*t a*v a k)*(∑ a ∈ range 5, s a*v a k)+e*(∑ a ∈ range 5, (s a+2*d a*v a k^2))-e*(∑ a ∈ range 5, s a*v a k)^2)/2 := by
  simp only [EuclideanSpace.real_norm_sq_eq,PiLp.inner_apply,RCLike.inner_apply,conj_trivial,Fin.sum_univ_three,sum_range_succ,sum_range_zero]; ring
lemma Bar_eq (x) : Bar R x = ∑ k, (pd (unit k) (fun y => eta R y*YY R k y) x-eta R x*YY R k x^2)/2 := by
  refine (alg _ _ _ _ fun a => x-R a).trans (sum_congr rfl fun k _ => ?_)
  --> k : Fin 3;  x✝ : k ∈ univ
  --> ⊢ ((∑ a ∈ range 5, 2 * tt (ty a) (‖x - R a‖ ^ 2) * (x - R a).ofLp k) * ∑ a ∈ range 5, gs (ty a) 0 (‖x - R a‖ ^ 2) * (x - R a).ofLp k + eta R x * ∑ a ∈ range 5, (gs (ty a) 0 (‖x - R a‖ ^ 2) + 2 * gs (ty a) 1 (‖x - R a‖ ^ 2) * (x - R a).ofLp k ^ 2) - eta R x * (∑ a ∈ range 5, gs (ty a) 0 (‖x - R a‖ ^ 2) * (x - R a).ofLp k) ^ 2) / 2 = …
  have a : pd (unit k) (eta R) x = ∑ a ∈ range 5, 2*tt (ty a) (‖x-R a‖^2)*(x k-R a k) := by
    unfold eta
    --> ⊢ pd (unit k) (fun x => 1 - ∑ a ∈ range 5, th (ty a) (‖x - R a‖ ^ 2)) x = …
    rw [pd_sub (by fun_prop) (da (.sum fun _ _ => th_c _ _)),pd_sum _ fun _ _ => da (th_c _ _),pd_const,zero_sub,← sum_neg_distrib]
    --> ⊢ ∑ x_1 ∈ range 5, -pd (unit k) (fun x => th (ty x_1) (‖x - R x_1‖ ^ 2)) x = …
    refine sum_congr rfl fun a _ => ?_
    --> a : ℕ;  x✝ : a ∈ range 5  ⊢ -pd (unit k) (fun x => th (ty a) (‖x - R a‖ ^ 2)) x = …
    rw [pd_comp (th_d _ _) (da (nsq _)),pd_norm_sq]; /-> ⊢ -(-tt (ty a) (‖x - R a‖ ^ 2) * (2 * (x.ofLp k - (R a).ofLp k))) = … -/ ring
  have b : pd (unit k) (YY R k) x = ∑ a ∈ range 5, (gs (ty a) 0 (‖x-R a‖^2)+2*gs (ty a) 1 (‖x-R a‖^2)*(x k-R a k)^2) := by
    unfold YY
    --> ⊢ pd (unit k) (fun x => ∑ a ∈ range 5, gs (ty a) 0 (‖x - R a‖ ^ 2) * (x.ofLp k - (R a).ofLp k)) x = …
    rw [pd_sum _ fun _ _ => da ((gs_c _ _ _).mul (by fun_prop))]
    --> ⊢ ∑ i ∈ range 5, pd (unit k) (fun x => gs (ty i) 0 (‖x - R i‖ ^ 2) * (x.ofLp k - (R i).ofLp k)) x = …
    refine sum_congr rfl fun a _ => ?_
    --> a : ℕ;  x✝ : a ∈ range 5
    --> ⊢ pd (unit k) (fun x => gs (ty a) 0 (‖x - R a‖ ^ 2) * (x.ofLp k - (R a).ofLp k)) x = gs (ty a) 0 (‖x - R a‖ ^ 2) + …
    rw [pd_mul (da (gs_c _ _ _)) (by fun_prop),pd_comp (gs_d _ _) (da (nsq _)),pd_norm_sq,pd_sub (by fun_prop) (by fun_prop),pd_coord,pd_const,if_pos rfl]; /-> ⊢ gs (ty a) 1 (‖x - R a‖ ^ 2) * (2 * (x.ofLp k - (R a).ofLp k)) * (x.ofLp k - (R a).ofLp k) + gs (ty a) 0 (‖x - R a‖ ^ 2) * (1 - 0) = … -/ ring
  rw [pd_mul (da (eta_c R)) (da (YY_c R k)),a,b]; /-> ⊢ … = ((∑ a ∈ range 5, 2 * tt (ty a) (‖x - R a‖ ^ 2) * (x.ofLp k - (R a).ofLp k)) * YY R k x + eta R x * ∑ a ∈ range 5, (gs (ty a) 0 (‖x - R a‖ ^ 2) + 2 * gs (ty a) 1 (‖x - R a‖ ^ 2) * (x.ofLp k - (R a).ofLp k) ^ 2) - eta R x * YY R k x ^ 2) / 2 -/ rfl
lemma bar1 {e y u : Space → ℝ} (he : ContDiff ℝ 1 e) (hy : ContDiff ℝ 1 y) (p : ∀ x, 0 ≤ e x) (T : Test u) (v) :
    Integrable (fun x => (pd v (fun x => e x*y x) x-e x*y x^2)/2*u x^2) ∧ ∫ x, (pd v (fun x => e x*y x) x-e x*y x^2)/2*u x^2 ≤ ∫ x, e x*(pd v u x^2/2) := by
  have T2 : Test fun x => u x*u x := by fun_prop
  have b := T2.by_parts (he.mul hy) v
  --> b : ∫ (x : Space), e x * y x * pd v (fun x => u x * u x) x = -∫ (x : Space), pd v (fun x => e x * y x) x * (u x * u x)
  have c : Continuous (pd v fun x => e x*y x) := ((he.mul hy).continuous_fderiv (by simp)).clm_apply continuous_const
  generalize pd v (fun x => e x*y x) = d at *
  --> d : Space → ℝ
  --> b : ∫ (x : Space), e x * y x * pd v (fun x => u x * u x) x = -∫ (x : Space), d x * (u x * u x)
  --> c : Continuous d
  --> ⊢ Integrable (fun x => (d x - e x * y x ^ 2) / 2 * u x ^ 2) volume ∧ ∫ (x : Space), (d x - e x * y x ^ 2) / 2 * u x ^ 2 ≤ …
  have ce := he.continuous
  --> ce : Continuous e
  have cy := hy.continuous
  --> cy : Continuous y
  have i1 : Integrable fun x => (d x-e x*y x^2)/2*u x^2 := by
    simp only [sq (u _)]; /-> ⊢ Integrable (fun x => (d x - e x * y x ^ 2) / 2 * (u x * u x)) volume -/ exact T2.integrable_mul (by fun_prop)
  have i2 : Integrable fun x => e x*(pd v u x^2/2) := by
    simp only [sq]; /-> ⊢ Integrable (fun x => e x * (pd v u x * pd v u x / 2)) volume -/ exact Test.integrable_mul (by fun_prop) ce
  have i3 : Integrable fun x => e x*y x*pd v (fun x => u x*u x) x := Test.integrable_mul (by fun_prop) (ce.mul cy)
  have i4 := T2.integrable_mul c
  --> i4 : Integrable (fun x => d x * (u x * u x)) volume
  have m := integral_mono (i1.sub i2) ((i3.add i4).div_const 2) fun x => by
    --> x : Space
    --> ⊢ (… - fun x => e x * (pd v u x ^ 2 / 2)) x ≤ ((fun x => e x * y x * pd v (fun x => u x * u x) x) + fun x => d x * (u x * u x)) x / 2
    have du : DifferentiableAt ℝ u x := T.smooth.differentiable (by simp) x
    simp only [Pi.sub_apply,Pi.add_apply,pd_mul du du]
    --> ⊢ (d x - e x * y x ^ 2) / 2 * u x ^ 2 - e x * (pd v u x ^ 2 / 2) ≤ (e x * y x * (pd v u x * u x + u x * pd v u x) + d x * (u x * u x)) / 2
    linarith [mul_nonneg (p x) (sq_nonneg (pd v u x+y x*u x))]
  --> m : ∫ (x : Space), ((fun x => (d x - e x * y x ^ 2) / 2 * u x ^ 2) - fun x => e x * (pd v u x ^ 2 / 2)) x ≤ ∫ (x : Space), ((fun x => e x * y x * pd v (fun x => u x * u x) x) + fun x => d x * (u x * u x)) x / 2
  rw [integral_sub' i1 i2,integral_div,integral_add' i3 i4] at m
  --> m : (∫ (a : Space), (d a - e a * y a ^ 2) / 2 * u a ^ 2) - ∫ (a : Space), e a * (pd v u a ^ 2 / 2) ≤ ((∫ (a : Space), e a * y a * pd v (fun x => u x * u x) a) + ∫ (a : Space), d a * (u a * u a)) / 2
  exact ⟨i1,by linarith⟩
lemma Bar_s (F : Pa.Facts) : Slow (Bar R) := by
  have r (a d) (ha : a < 5) : Slow fun x : Space => gs (ty a) d (‖x-R a‖^2) := by
    apply Rapid.slow; unfold gs; apply Rapid.sum; intro i hi
    --> i : ℕ;  hi : i ∈ range 20  ⊢ Rapid fun x => gterm (ty a) d i (‖x - R a‖ ^ 2)
    have := F.1 (ty a) (by have := ty_lt ha; omega) i (mem_range.1 hi)
    --> this : 0 < ga (ty a) i
    unfold gterm; /-> ⊢ Rapid fun x => gc (ty a) i * (-ga (ty a) i) ^ d * Real.exp (-ga (ty a) i * ‖x - R a‖ ^ 2) -/ fun_prop (disch := assumption)
  have t (a) : Slow fun x : Space => tt (ty a) (‖x-R a‖^2) := (th_slow _ _).mul (by unfold kd; /-> a : ℕ  ⊢ Slow fun x => kap (ty a) 1 ^ 2 + 2 * kap (ty a) 2 ^ 2 * ‖x - R a‖ ^ 2 + 3 * kap (ty a) 3 ^ 2 * (‖x - R a‖ ^ 2) ^ 2 -/ fun_prop)
  have z (a) : Slow fun x : Space => ‖x-R a‖^2 := by fun_prop
  have e : Slow (eta R) := (Slow.const 1).sub (.sum _ fun _ _ => th_slow _ _)
  refine ((Slow.sum _ fun a ha => ?_).add ((Slow.sum _ fun a ha => ?_).mul e)).add (.sum _ fun a ha => .sum _ fun b hb => ?_) <;> have s := r a 0 (mem_range.1 ha)
  --> a : ℕ;  ha : a ∈ range 5;  s : Slow fun x => gs (ty a) 0 (‖x - R a‖ ^ 2)
  --> ⊢ Slow fun x => tt (ty a) (‖x - R a‖ ^ 2) * gs (ty a) 0 (‖x - R a‖ ^ 2) * ‖x - R a‖ ^ 2
  · exact ((t a).mul s).mul (z a)
  --> a : ℕ;  ha : a ∈ range 5;  s : Slow fun x => gs (ty a) 0 (‖x - R a‖ ^ 2)
  --> ⊢ Slow fun x => DD (ty a) (‖x - R a‖ ^ 2)
  · exact ((s.const_mul _).add ((z a).mul (r a 1 (mem_range.1 ha)))).sub (((s.mul s).mul (z a)).div_const _)
  --> a : ℕ;  ha : a ∈ range 5;  b : ℕ;  hb : b ∈ range a;  s : Slow fun x => gs (ty a) 0 (‖x - R a‖ ^ 2)
  --> ⊢ Slow fun x => cro R x a b
  have s' := r b 0 ((mem_range.1 hb).trans (mem_range.1 ha))
  --> s' : Slow fun x => gs (ty b) 0 (‖x - R b‖ ^ 2)
  exact ((((t a).mul s').add ((t b).mul s)).sub (e.mul (s.mul s'))).mul (Slow.mono (g := fun x => ‖x-R a‖*‖x-R b‖) (by fun_prop) (by fun_prop) fun _ => abs_real_inner_le_norm _ _)
def vv (x : Space) := ∑ a ∈ range 5, UU (ty a) ‖x-R a‖-Bar R x
lemma vv_w (F : Pa.Facts) : Weight (vv R) := (Weight.sum _ fun _ _ => UU_w _ _).sub (Bar_s R F).weight
variable {R}
lemma oneb (F : Pa.Facts) (G : Ra.Facts) (H : Tr.Facts) (g : Geo R) {u} (T : Test u) :
    0 ≤ form₁ (vv R) u u+∑ a ∈ range 5, ∑ b ∈ range 2, |lam (ty a) b| *(∫ x, orb (ty a) b (R a) x*u x)^2 := by
  have A := sle fun a (ha : a < 5) => atom G (ty_lt ha) (R a) T fun b hb => orb_r F (ty_lt ha) hb _
  --> A : ∑ i ∈ range 5, 0 ≤ ∑ i ∈ range 5, ((∫ (x : Space), th (ty i) (‖x - R i‖ ^ 2) * (gradSq u x / 2) + UU (ty i) ‖x - R i‖ * u x ^ 2) + ∑ b ∈ range 2, |lam (ty i) b| * (∫ (x : Space), orb (ty i) b (R i) x * u x) ^ 2)
  have b (k) := bar1 (eta_c R) (YY_c R k) (fun x => (good H g x).1) T (unit k)
  --> b : ∀ (k : Fin 3), Integrable (fun x => (pd (unit k) (fun x => eta R x * YY R k x) x - eta R x * YY R k x ^ 2) / 2 * u x ^ 2) volume ∧ ∫ (x : Space), (pd (unit k) (fun x => eta R x * YY R k x) x - eta R x * YY R k x ^ 2) / 2 * u x ^ 2 ≤ ∫ (x : Space), eta R x * (pd (unit k) u x ^ 2 / 2)
  have B := sum_le_sum (s := univ) fun k _ => (b k).2
  --> B : ∑ i, ∫ (x : Space), (pd (unit i) (fun x => eta R x * YY R i x) x - eta R x * YY R i x ^ 2) / 2 * u x ^ 2 ≤ ∑ i, ∫ (x : Space), eta R x * (pd (unit i) u x ^ 2 / 2)
  rw [← integral_finsetSum _ fun k _ => (b k).1,← integral_finsetSum _ fun k _ => Test.integrable_mul (by simp only [sq]; fun_prop) (eta_c R).continuous] at B
  --> B : ∫ (a : Space), ∑ i, (pd (unit i) (fun x => eta R x * YY R i x) a - eta R a * YY R i a ^ 2) / 2 * u a ^ 2 ≤ ∫ (a : Space), ∑ i, eta R a * (pd (unit i) u a ^ 2 / 2)
  simp only [← sum_mul,← Bar_eq] at B
  --> B : ∫ (a : Space), Bar R a * u a ^ 2 ≤ ∫ (a : Space), ∑ i, eta R a * (pd (unit i) u a ^ 2 / 2)
  simp only [← mul_sum,← sum_div] at B
  --> B : ∫ (a : Space), Bar R a * u a ^ 2 ≤ ∫ (a : Space), eta R a * ((∑ i, pd (unit i) u a ^ 2) / 2)
  change _ ≤ ∫ x, eta R x*(gradSq u x/2) at B
  --> B : ∫ (a : Space), Bar R a * u a ^ 2 ≤ ∫ (x : Space), eta R x * (gradSq u x / 2)
  have iw {w : Space → ℝ} (h : Weight w) : Integrable fun x => w x*u x^2 := by fun_prop
  have ig {w : Space → ℝ} (h : Slow w) : Integrable fun x => w x*(gradSq u x/2) := by unfold gradSq; /-> ⊢ Integrable (fun x => w x * ((∑ k, pd (unit k) u x ^ 2) / 2)) volume -/ fun_prop
  have i1 (a) := ig (th_slow (ty a) (R a))
  --> i1 : ∀ (a : ℕ), Integrable (fun x => th (ty a) (‖x - R a‖ ^ 2) * (gradSq u x / 2)) volume
  have i2 (a) := iw (UU_w (ty a) (R a))
  --> i2 : ∀ (a : ℕ), Integrable (fun x => UU (ty a) ‖x - R a‖ * u x ^ 2) volume
  rw [form₁_self (vv_w R F) T.trial]
  --> ⊢ 0 ≤ ((∫ (x : Space), gradSq u x) / 2 + ∫ (x : Space), vv R x * u x ^ 2) + …
  simp only [eta,vv,sub_mul,sum_mul] at B ⊢
  --> B : ∫ (a : Space), Bar R a * u a ^ 2 ≤ ∫ (x : Space), 1 * (gradSq u x / 2) - ∑ i ∈ range 5, th (ty i) (‖x - R i‖ ^ 2) * (gradSq u x / 2)
  --> ⊢ 0 ≤ ((∫ (x : Space), gradSq u x) / 2 + ∫ (x : Space), ∑ i ∈ range 5, UU (ty i) ‖x - R i‖ * u x ^ 2 - Bar R x * u x ^ 2) + …
  rw [integral_sub (ig (.const 1)) (integrable_finsetSum _ fun a _ => i1 a),integral_finsetSum _ fun a _ => i1 a] at B
  --> B : ∫ (a : Space), Bar R a * u a ^ 2 ≤ (∫ (a : Space), 1 * (gradSq u a / 2)) - ∑ i ∈ range 5, ∫ (a : Space), th (ty i) (‖a - R i‖ ^ 2) * (gradSq u a / 2)
  rw [integral_sub (integrable_finsetSum _ fun a _ => i2 a) (iw (Bar_s R F).weight),integral_finsetSum _ fun a _ => i2 a]
  --> ⊢ 0 ≤ (∫ (x : Space), gradSq u x) / 2 + ((∑ i ∈ range 5, ∫ (a : Space), UU (ty i) ‖a - R i‖ * u a ^ 2) - ∫ (a : Space), Bar R a * u a ^ 2) + …
  simp only [integral_add (i1 _) (i2 _),sum_add_distrib,sum_const_zero,one_mul,integral_div] at A B
  --> A : 0 ≤ ((∑ x ∈ range 5, ∫ (a : Space), th (ty x) (‖a - R x‖ ^ 2) * (gradSq u a / 2)) + ∑ x ∈ range 5, ∫ (a : Space), UU (ty x) ‖a - R x‖ * u a ^ 2) + ∑ x ∈ range 5, ∑ b ∈ range 2, |lam (ty x) b| * (∫ (x_1 : Space), orb (ty x) b (R x) x_1 * u x_1) ^ 2
  --> B : ∫ (a : Space), Bar R a * u a ^ 2 ≤ (∫ (a : Space), gradSq u a) / 2 - …
  linarith
lemma ons (H : Tr.Facts) (g : Geo R) (x : Config 11) :
    ∑ i, vv R (x i)+∑ i, ∑ j ∈ Iio i, Wr ‖x i-x j‖+(11*lev-(∑ a ∈ range 5, ∑ b ∈ range 5, Jf R a b)/2) ≤ coulomb (nuc R) x := by
  choose w hw using fun i => (good H g (x i)).2
  --> w : Fin 11 → ℕ
  --> hw : ∀ (i : Fin 11), 0 ≤ ∑ a ∈ range 5, (PP (ty a) (w i) ‖x i - R a‖ + EE (ty a) ‖x i - R a‖) + (∑ a ∈ range 5, DD (ty a) (‖x i - R a‖ ^ 2)) * eta R (x i) + ∑ a ∈ range 5, ∑ b ∈ range a, cro R (x i) a b - 1 / √(2 * Real.pi * WW (w i)) - lev
  have W (k) : 0.75 ≤ WW k := le_mul_of_one_le_right (by norm_num) (one_le_pow₀ (by norm_num))
  have O := onsager_clouds x (w := fun i => WW (w i)) (fun i => by linarith [W (w i)]) (range 5 ×ˢ range 10) (fun p => qq (ty p.1) p.2) (fun p => R p.1) (v := fun p => VV p.2) (fun _ _ => by unfold VV; /-> x✝¹ : ℕ × ℕ;  x✝ : x✝¹ ∈ range 5 ×ˢ range 10  ⊢ 0 < 25e-3 * 2 ^ x✝¹.2 -/ positivity)
  --> O : ∑ i, (∑ a ∈ range 5 ×ˢ range 10, qq (ty a.1) a.2 * softCoulomb (1 / √(WW (w i) + VV a.2)) ‖x i - R a.1‖ - 1 / √(2 * Real.pi * WW (w i))) - (∑ a ∈ range 5 ×ˢ range 10, ∑ b ∈ range 5 ×ˢ range 10, qq (ty a.1) a.2 * softCoulomb (1 / √(VV a.2 + VV b.2)) ‖R a.1 - R b.1‖ * qq (ty b.1) b.2) / 2 ≤ ∑ i, ∑ j < i, softCoulomb (1 / √(WW (w i) + WW (w j))) ‖x i - x j‖
  simp only [← sco_eq,sum_product] at O
  --> O : ∑ x_1, (∑ x_2 ∈ range 5, ∑ x_3 ∈ range 10, qq (ty x_2) x_3 * sco (WW (w x_1) + VV x_3) ‖x x_1 - R x_2‖ - 1 / √(2 * Real.pi * WW (w x_1))) - (∑ x ∈ range 5, ∑ x_1 ∈ range 10, ∑ x_2 ∈ range 5, ∑ x_3 ∈ range 10, qq (ty x) x_1 * sco (VV x_1 + VV x_3) ‖R x - R x_2‖ * qq (ty x_2) x_3) / 2 ≤ ∑ x_1, ∑ x_2 < x_1, sco (WW (w x_1) + WW (w x_2)) ‖x x_1 - x x_2‖
  have J : ∑ a ∈ range 5, ∑ i ∈ range 10, ∑ b ∈ range 5, ∑ j ∈ range 10, qq (ty a) i*sco (VV i+VV j) ‖R a-R b‖*qq (ty b) j = ∑ a ∈ range 5, ∑ b ∈ range 5, Jf R a b := by
    refine sum_congr rfl fun a _ => sum_comm.trans ?_
    --> a : ℕ;  x✝ : a ∈ range 5
    --> ⊢ ∑ y ∈ range 5, ∑ x ∈ range 10, ∑ j ∈ range 10, qq (ty a) x * sco (VV x + VV j) ‖R a - R y‖ * qq (ty y) j = ∑ b ∈ range 5, Jf R a b
    iterate 3 refine sum_congr rfl fun _ _ => ?_
    --> x✝⁴ : x✝⁵ ∈ range 5;  x✝² : x✝³ ∈ range 10;  x✝ : x✝¹ ∈ range 10
    --> ⊢ qq (ty a) x✝³ * sco (VV x✝³ + VV x✝¹) ‖R a - R x✝⁵‖ * qq (ty x✝⁵) x✝¹ = qq (ty a) x✝³ * qq (ty x✝⁵) x✝¹ * sco (VV x✝³ + VV x✝¹) ‖R a - R x✝⁵‖
    ring
  rw [J] at O
  --> O : … - (∑ a ∈ range 5, ∑ b ∈ range 5, Jf R a b) / 2 ≤ …
  have K (i) : vv R (x i)+∑ j ∈ Iio i, Wr ‖x i-x j‖+lev+∑ j ∈ Iio i, sco (WW (w i)+WW (w j)) ‖x i-x j‖ ≤
      ((∑ j ∈ Iio i, 1/‖x i-x j‖)-((nuc R).map fun n => n.1/‖x i-n.2‖).sum)+(∑ a ∈ range 5, PP (ty a) (w i) ‖x i-R a‖-1/√(2*Real.pi*WW (w i))) := by
    have a : ∑ j ∈ Iio i, sco (WW (w i)+WW (w j)) ‖x i-x j‖ ≤ ∑ j ∈ Iio i, softCoulomb (1/√1.5) ‖x i-x j‖ := sum_le_sum fun j _ => by
      --> j : Fin 11;  x✝ : j ∈ Iio i
      --> ⊢ sco (WW (w i) + WW (w j)) ‖x i - x j‖ ≤ softCoulomb (1 / √1.5) ‖x i - x j‖
      rw [sco_eq]; apply softCoulomb_mono; gcongr; /-> ⊢ 1.5 ≤ WW (w i) + WW (w j) -/ linarith only [W (w i),W (w j)]
    have b : ((nuc R).map fun n => n.1/‖x i-n.2‖).sum = ∑ a ∈ range 5, ZZ (ty a)/‖x i-R a‖ := rfl
    have c := hw i
    --> c : 0 ≤ ∑ a ∈ range 5, (PP (ty a) (w i) ‖x i - R a‖ + EE (ty a) ‖x i - R a‖) + (∑ a ∈ range 5, DD (ty a) (‖x i - R a‖ ^ 2)) * eta R (x i) + ∑ a ∈ range 5, ∑ b ∈ range a, cro R (x i) a b - 1 / √(2 * Real.pi * WW (w i)) - lev
    simp only [b,vv,Bar,Wr,EE,sum_add_distrib,sum_sub_distrib] at c ⊢
    --> c : 0 ≤ ∑ x_1 ∈ range 5, PP (ty x_1) (w i) ‖x i - R x_1‖ + (∑ x_1 ∈ range 5, tt (ty x_1) (‖x i - R x_1‖ ^ 2) * gs (ty x_1) 0 (‖x i - R x_1‖ ^ 2) * ‖x i - R x_1‖ ^ 2 - (∑ x_1 ∈ range 5, UU (ty x_1) ‖x i - R x_1‖ + ∑ x_1 ∈ range 5, ZZ (ty x_1) / ‖x i - R x_1‖)) + … + … - 1 / √(2 * Real.pi * WW (w i)) - lev
    --> ⊢ ∑ a ∈ range 5, UU (ty a) ‖x i - R a‖ - (∑ a ∈ range 5, tt (ty a) (‖x i - R a‖ ^ 2) * gs (ty a) 0 (‖x i - R a‖ ^ 2) * ‖x i - R a‖ ^ 2 + (∑ a ∈ range 5, DD (ty a) (‖x i - R a‖ ^ 2)) * eta R (x i) + ∑ a ∈ range 5, ∑ b ∈ range a, cro R (x i) a b) + (∑ x_1 < i, 1 / ‖x i - x x_1‖ - ∑ x_1 < i, softCoulomb (1 / √1.5) ‖x i - x x_1‖) + lev + … ≤ ∑ x_1 < i, 1 / ‖x i - x x_1‖ - ∑ a ∈ range 5, ZZ (ty a) / ‖x i - R a‖ + …
    linarith only [a,c]
  have K := sum_le_sum (s := univ) fun i _ => K i
  --> K : ∑ i, (… + …) ≤ ∑ i, (… + …)
  simp only [sum_add_distrib,PP,sum_const,card_univ,Fintype.card_fin,nsmul_eq_mul,Nat.cast_ofNat] at K
  --> K : ∑ x_1, vv R (x x_1) + ∑ x_1, ∑ j < x_1, Wr ‖x x_1 - x j‖ + 11 * lev + ∑ x_1, ∑ j < x_1, sco (WW (w x_1) + WW (w j)) ‖x x_1 - x j‖ ≤ ∑ x_1, (∑ j < x_1, 1 / ‖x x_1 - x j‖ - (List.map (fun n => n.1 / ‖x x_1 - n.2‖) (nuc R)).sum) + ∑ x_1, (∑ a ∈ range 5, ∑ i ∈ range 10, qq (ty a) i * sco (WW (w x_1) + VV i) ‖x x_1 - R a‖ - 1 / √(2 * Real.pi * WW (w x_1)))
  unfold coulomb; /-> ⊢ … ≤ ∑ i, (∑ j < i, 1 / ‖x i - x j‖ - (List.map (fun n => n.1 / ‖x i - n.2‖) (nuc R)).sum) -/ linarith only [K,O]
lemma lower (F : Pa.Facts) (G : Ra.Facts) (H : Tr.Facts) (g : Geo R) : low ≤ (molecule 11 6 (nuc R)).groundEnergy := by
  have reg := regular_molecule 11 6 (nuc R)
  --> reg : Regular (molecule 11 6 (nuc R))
  refine reg.le_groundEnergy_iff_states.2 fun ψ ⟨t1,t2,P,n⟩ => ?_
  --> ψ : (Fin 11 → Space) → ℝ;  x✝ : (molecule 11 6 (nuc R)).IsState ψ;  t1 : ContDiff ℝ (↑⊤) ψ
  --> t2 : HasCompactSupport ψ;  P : (molecule 11 6 (nuc R)).Allowed ψ
  --> n : ∫ (x : Fin 11 → Space), ψ x ^ 2 = 1  ⊢ low ≤ (molecule 11 6 (nuc R)).energy ψ
  have T : Test ψ := ⟨t1,t2⟩
  have vw := vv_w R F
  --> vw : Weight (vv R)
  have L (s) := lift_spin (e := 0) (up := 6) (t := range 5 ×ˢ range 2) (M := fun p q => if p = q then |lam (ty p.1) p.2| else 0) (f := fun p => orb (ty p.1) p.2 (R p.1)) s (by omega) T vw
    (fun p hp => by simp only [mem_product,mem_range] at hp; exact orb_r F (ty_lt hp.1) hp.2 _) (fun u T => by
      --> s : ℕ;  u : Space → ℝ;  T : Test u
      --> ⊢ 0 * ∫ (y : Space), u y ^ 2 ≤ form₁ (vv R) u u + ∑ a ∈ range 5 ×ˢ range 2, ∑ b ∈ range 5 ×ˢ range 2, (if a = b then |lam (ty a.1) a.2| else 0) * ((∫ (y : Space), orb (ty a.1) a.2 (R a.1) y * u y) * ∫ (y : Space), orb (ty b.1) b.2 (R b.1) y * u y)
      simp only [ite_mul,zero_mul,sum_ite_eq,sum_ite_mem,inter_self]
      --> ⊢ 0 ≤ form₁ (vv R) u u + ∑ x ∈ range 5 ×ˢ range 2, |lam (ty x.1) x.2| * ((∫ (y : Space), orb (ty x.1) x.2 (R x.1) y * u y) * ∫ (y : Space), orb (ty x.1) x.2 (R x.1) y * u y)
      simpa only [sum_product,sq] using oneb F G H g T)
  --> L : ∀ (s : ℕ), (↑(spinCount 11 6 s) * 0 * ∫ (x : Config 11), ψ x ^ 2) - ∑ a ∈ range 5 ×ˢ range 2, ∑ b ∈ range 5 ×ˢ range 2, (if a = b then |lam (ty a.1) a.2| else 0) * spinRdm₁ 6 ψ s (orb (ty a.1) a.2 (R a.1)) (orb (ty b.1) b.2 (R b.1)) ≤ ∑ i with spin 6 i = s, ((∫ (x : Config 11), gradSqOf i ψ x) / 2 + ∫ (x : Config 11), vv R (x i) * ψ x ^ 2)
  simp only [ite_mul,zero_mul,mul_zero,sum_ite_eq,sum_ite_mem,inter_self] at L
  --> L : ∀ (s : ℕ), 0 - ∑ x ∈ range 5 ×ˢ range 2, |lam (ty x.1) x.2| * spinRdm₁ 6 ψ s (orb (ty x.1) x.2 (R x.1)) (orb (ty x.1) x.2 (R x.1)) ≤ …
  have L := add_spins (L 0) (L 1)
  --> L : 0 - ∑ x ∈ range 5 ×ˢ range 2, |lam (ty x.1) x.2| * spinRdm₁ 6 ψ 0 (orb (ty x.1) x.2 (R x.1)) (orb (ty x.1) x.2 (R x.1)) + (0 - ∑ x ∈ range 5 ×ˢ range 2, |lam (ty x.1) x.2| * spinRdm₁ 6 ψ 1 (orb (ty x.1) x.2 (R x.1)) (orb (ty x.1) x.2 (R x.1))) ≤ ∑ i, …
  have O (s) := sle fun a (ha : a < 5) => mul_le_mul_of_nonneg_left ((spinRdm₁_le s P T.rapid (orb_r F (ty_lt ha) one_lt_two (R a))).trans (show _ ≤ gn (6+ty a) by rw [n,mul_one]; exact orb_n F (ty_lt ha) one_lt_two _)) (abs_nonneg (lam (ty a) 1))
  --> O : ∀ (s : ℕ), ∑ i ∈ range 5, |lam (ty i) 1| * spinRdm₁ 6 ψ s (orb (ty i) 1 (R i)) (orb (ty i) 1 (R i)) ≤ ∑ i ∈ range 5, |lam (ty i) 1| * gn (6 + ty i)
  have O0 := O 0
  --> O0 : ∑ i ∈ range 5, |lam (ty i) 1| * spinRdm₁ 6 ψ 0 (orb (ty i) 1 (R i)) (orb (ty i) 1 (R i)) ≤ ∑ i ∈ range 5, |lam (ty i) 1| * gn (6 + ty i)
  have O1 := O 1
  --> O1 : ∑ i ∈ range 5, |lam (ty i) 1| * spinRdm₁ 6 ψ 1 (orb (ty i) 1 (R i)) (orb (ty i) 1 (R i)) ≤ ∑ i ∈ range 5, |lam (ty i) 1| * gn (6 + ty i)
  have Q := pairs F g P T n
  --> Q : ∑ a ∈ range 5, |lam (ty a) 0| * (spinRdm₁ 6 ψ 0 (orb (ty a) 0 (R a)) (orb (ty a) 0 (R a)) + spinRdm₁ 6 ψ 1 (orb (ty a) 0 (R a)) (orb (ty a) 0 (R a)) - 1) ≤ ∑ i, ∑ j < i, ∫ (x : Config 11), Wr ‖x i - x j‖ * ψ x ^ 2
  have C := cons F g
  --> C : ∑ a ∈ range 5, ∑ b ∈ range a, pc a b - (∑ a ∈ range 5, JJ a a 0 0) / 2 ≤ nuclearRepulsion (nuc R) - (∑ a ∈ range 5, ∑ b ∈ range 5, Jf R a b) / 2
  have o := ons H g
  --> o : ∀ (x : Config 11), ∑ i, vv R (x i) + ∑ i, ∑ j < i, Wr ‖x i - x j‖ + (11 * lev - (∑ a ∈ range 5, ∑ b ∈ range 5, Jf R a b) / 2) ≤ coulomb (nuc R) x
  generalize (∑ a ∈ range 5, ∑ b ∈ range 5, Jf R a b) = J at C o
  --> J : ℝ
  --> C : ∑ a ∈ range 5, ∑ b ∈ range a, pc a b - (∑ a ∈ range 5, JJ a a 0 0) / 2 ≤ nuclearRepulsion (nuc R) - J / 2
  --> o : ∀ (x : Config 11), ∑ i, vv R (x i) + ∑ i, ∑ j < i, Wr ‖x i - x j‖ + (11 * lev - J / 2) ≤ coulomb (nuc R) x
  generalize vv R = v at vw o L
  --> v : Space → ℝ;  vw : Weight v
  --> o : ∀ (x : Config 11), ∑ i, v (x i) + ∑ i, ∑ j < i, Wr ‖x i - x j‖ + (11 * lev - J / 2) ≤ coulomb (nuc R) x
  --> L : … ≤ ∑ i, (… + ∫ (x : Config 11), v (x i) * ψ x ^ 2)
  have iw {w : Config 11 → ℝ} (h : Weight w) : HI (fun x => w x*ψ x^2) (∫ x, w x*ψ x^2) := ⟨by fun_prop,rfl⟩
  have i1 (i : Fin 11) := (iw (w := fun x => v (x i)) (by fun_prop)).1
  --> i1 : ∀ (i : Fin 11), Integrable (fun x => v (x i) * ψ x ^ 2) volume
  have i2 (i j : Fin 11) := (iw (w := fun x => Wr ‖x i-x j‖) (by unfold Wr; fun_prop)).1
  --> i2 : ∀ (i j : Fin 11), Integrable (fun x => Wr ‖x i - x j‖ * ψ x ^ 2) volume
  have i3 (i : Fin 11) := integrable_finsetSum (Iio i) fun j _ => i2 i j
  --> i3 : ∀ (i : Fin 11), Integrable (fun a => ∑ i_1 < i, Wr ‖a i - a i_1‖ * ψ a ^ 2) volume
  have j1 := integrable_finsetSum univ fun i _ => i1 i
  --> j1 : Integrable (fun a => ∑ i, v (a i) * ψ a ^ 2) volume
  have j2 := integrable_finsetSum univ fun i _ => i3 i
  --> j2 : Integrable (fun a => ∑ i, ∑ i_1 < i, Wr ‖a i - a i_1‖ * ψ a ^ 2) volume
  have j3 := (iw (.const (11*lev-J/2+nuclearRepulsion (nuc R)))).1
  --> j3 : Integrable (fun x => (11 * lev - J / 2 + nuclearRepulsion (nuc R)) * ψ x ^ 2) volume
  have M := integral_mono ((j1.add j2).add j3) (iw reg.weight).1 fun x => by
    --> x : Config 11
    --> ⊢ (((fun a => ∑ i, v (a i) * ψ a ^ 2) + fun a => ∑ i, ∑ i_1 < i, Wr ‖a i - a i_1‖ * ψ a ^ 2) + fun x => (11 * lev - J / 2 + nuclearRepulsion (nuc R)) * ψ x ^ 2) x ≤ (molecule 11 6 (nuc R)).potential x * ψ x ^ 2
    simp only [Pi.add_apply,← sum_mul,molecule]
    --> ⊢ (∑ i, v (x i)) * ψ x ^ 2 + (∑ i, ∑ i_1 < i, Wr ‖x i - x i_1‖) * ψ x ^ 2 + … ≤ (coulomb (nuc R) x + nuclearRepulsion (nuc R)) * ψ x ^ 2
    linarith only [mul_le_mul_of_nonneg_right (o x) (sq_nonneg (ψ x))]
  --> M : ∫ (x : Config 11), (((fun a => ∑ i, v (a i) * ψ a ^ 2) + fun a => ∑ i, ∑ i_1 < i, Wr ‖a i - a i_1‖ * ψ a ^ 2) + fun x => (11 * lev - J / 2 + nuclearRepulsion (nuc R)) * ψ x ^ 2) x ≤ ∫ (x : Config 11), (molecule 11 6 (nuc R)).potential x * ψ x ^ 2
  rw [integral_add' (j1.add j2) j3,integral_add' j1 j2,integral_const_mul,n,integral_finsetSum _ fun i _ => i1 i,integral_finsetSum _ fun i _ => i3 i] at M
  --> M : ((∑ i, ∫ (a : Config 11), v (a i) * ψ a ^ 2) + ∑ i, ∫ (a : Config 11), …) + … * 1 ≤ …
  simp only [fun i => integral_finsetSum (Iio i) fun j _ => i2 i j] at M
  --> M : (… + ∑ x, ∑ i < x, ∫ (a : Config 11), Wr ‖a x - a i‖ * ψ a ^ 2) + … ≤ …
  rw [energy_eq reg.weight T.trial,low]
  --> ⊢ 11 * lev - ∑ a ∈ range 5, (|lam (ty a) 0| + 2 * |lam (ty a) 1| * gn (6 + ty a)) + (∑ a ∈ range 5, ∑ b ∈ range a, pc a b - (∑ a ∈ range 5, JJ a a 0 0) / 2) ≤ ∑ i, (∫ (x : Config 11), gradSqOf i ψ x) / (2 * (molecule 11 6 (nuc R)).mass i) + ∫ (x : Fin 11 → Space), (molecule 11 6 (nuc R)).potential x * ψ x ^ 2
  simp only [show ∀ i, (molecule 11 6 (nuc R)).mass i = 1 from fun _ => rfl,mul_one,sum_add_distrib,sum_product,sum_range_succ,sum_range_zero] at L O0 O1 Q C ⊢
  --> C : 0 + 0 + (0 + pc 1 0) + (0 + pc 2 0 + pc 2 1) + (0 + pc 3 0 + pc 3 1 + pc 3 2) + (0 + pc 4 0 + pc 4 1 + pc 4 2 + pc 4 3) - (0 + JJ 0 0 0 0 + JJ 1 1 0 0 + JJ 2 2 0 0 + JJ 3 3 0 0 + JJ 4 4 0 0) / 2 ≤ nuclearRepulsion (nuc R) - J / 2
  --> ⊢ (long)
  linarith only [L,O0,O1,Q,C,M]
end
lemma both (F : Pa.Facts) (G : Ra.Facts) (H : Tr.Facts) (U : Up.Facts) : low ≤ quantity ∧ quantity ≤ uE := by
  have l : ∀ e ∈ energyAt '' {R | ∀ a, ‖R a-sites a‖ ≤ 0.15}, low ≤ e := by
    rintro _ ⟨R,h,rfl⟩
    --> R : Fin 5 → Space;  h : R ∈ {R | ∀ (a : Fin 5), ‖R a - sites a‖ ≤ 0.15}  ⊢ low ≤ energyAt R
    refine lower (R := fun a => R (Fin.ofNat 5 a)) F G H fun a ha => ?_
    --> a : ℕ;  ha : a < 5  ⊢ ‖(fun a => R (Fin.ofNat 5 a)) a - vec (site a)‖ ≤ 0.15
    have := h (Fin.ofNat 5 a)
    --> this : ‖R (Fin.ofNat 5 a) - sites (Fin.ofNat 5 a)‖ ≤ 0.15
    rwa [sites_eq,Fin.val_ofNat,Nat.mod_eq_of_lt ha] at this
  obtain ⟨R,a,b⟩ := upper U
  --> R : Fin 5 → Space;  a : ∀ (a : Fin 5), ‖R a - sites a‖ ≤ 0.15;  b : energyAt R ≤ uE
  exact ⟨le_csInf ⟨_,R,a,rfl⟩ l,(csInf_le ⟨_,l⟩ ⟨R,a,rfl⟩).trans b⟩
end My
end
end

-- Module Main
def Main.Facts : Prop :=
  ((-(35.88085 : ℝ)) ≤ (Numerics.«low»)) ∧
  ((Numerics.«uE») < (-(30.50645 : ℝ))) ∧
  True
theorem Facts.Up (h : _root_.Facts) : Up.Facts :=
  ⟨h.1, h.2.1, h.2.2.1, trivial⟩
theorem Facts.Tr (h : _root_.Facts) : Tr.Facts := …  -- left out, as it's much like another proof
theorem Facts.Ra (h : _root_.Facts) : Ra.Facts := …  -- left out, as it's much like another proof
theorem Facts.Pa (h : _root_.Facts) : Pa.Facts := …  -- left out, as it's much like another proof
theorem Facts.Main (h : _root_.Facts) : Main.Facts := …  -- left out, as it's much like another proof
section
theorem main : Facts → Claim (-35.88085) ∧ ¬Claim (-30.50645) := fun h => by
  --> ⊢ Claim (-35.88085) ∧ ¬Claim (-30.50645)
  obtain ⟨a,b⟩ := My.both h.Pa h.Ra h.Tr h.Up
  --> a : Numerics.low ≤ quantity;  b : quantity ≤ Numerics.uE
  exact ⟨h.Main.1.trans a,not_le.2 (b.trans_lt h.Main.2.1)⟩
end
```
